# A zigzag crystal of trapped ions: bounds proved in Lean

## Problem

I want a rigorous lower bound on the energy of ten classical ions in a linear Paul trap, wherever they are. The trap is harmonic, with frequencies in the ratio 3.5 : 4 : 1 along x, y and z, so that in its natural units the energy is Σᵢ (3.5² xᵢ² + 4² yᵢ² + zᵢ²)/2 plus the sum of 1/r over the pairs. The trap is too weak to hold the ions on its axis, and they buckle into a zigzag, but you may not assume that shape. The known value, the lowest that I found by relaxing 2,000 random arrangements, is 46.064934607.

## Result

The exact value is 46.06493460694794712198010977147183970633994685649955005959253167385108872729278… The proved lower and upper bounds agree to 998999 decimal places. The bounds differ by 2.2e-999002 of the upper one. The known value quoted above is only approximate.

## The claim in Lean 4

```lean
import Mathlib

abbrev Space := EuclideanSpace ℝ (Fin 3)

/-- The number of ions. -/
abbrev ions : ℕ := 10

/-- The trap's frequency along x, in units of that along z. -/
noncomputable def frequencyX : ℝ := 3.5

/-- The trap's frequency along y, in units of that along z. -/
noncomputable def frequencyY : ℝ := 4

/-- The trap's potential at `r`. -/
noncomputable def trap (r : Space) : ℝ :=
  ((frequencyX * r 0) ^ 2 + (frequencyY * r 1) ^ 2 + r 2 ^ 2) / 2

noncomputable def energy (x : Fin ions → Space) : ℝ :=
  ∑ i, (trap (x i) + ∑ j ∈ Finset.Iio i, 1 / ‖x i - x j‖)

/-- Ions at distinct points always have energy at least `bound`. -/
def Claim (bound : ℝ) : Prop :=
  ∀ x : Fin ions → Space, Function.Injective x → bound ≤ energy x
```

## Numerical facts

These assertions were checked in ball arithmetic. The proof assumes them, as the proposition `Facts` about exact real numbers, with their definitions in the namespace `Numerics`. A body of `...` stands for an array in the certificate.

```python
# The ions are numbered along the softest axis. wa <= wb <= wc are the squared frequencies.
n = 10
wa = real(1) ** 2
wb = real(3.5) ** 2
wc = real(4) ** 2
target = 46.0649346069940

def half(r: Real) -> Real:
    return 1 / (2 * r ** 3)

# ---- The tree of cells. Cut k splits cell parent(k) into the cells 2k+1 and 2k+2.
def nodes() -> Nat: ...
def unit() -> Real: ...
def kind(m: Nat) -> Nat: ...  # 0 if cell m is split, 1 if it has a certificate, 2 if it is close to the crystal.
def link(m: Nat) -> Nat: ...  # The number of its cut or its certificate.
def parent(k: Nat) -> Nat: ...
def upper(k: Nat) -> Nat: ...
def lower(k: Nat) -> Nat: ...
def place(k: Nat) -> Real: ...

def cut(k: Nat) -> Real:
    return unit() * place(k)

reach = unit() * 14
assert 0 < reach and target < wa * reach ** 2 / 4

# In cell m, z_i - z_j <= U(m, i, j).
@table(nodes(), n, n)
def U(m: Nat, i: Nat, j: Nat) -> Real:
    return (0 if i <= j else reach) if m == 0 else min(
        U(min(parent((m - 1) // 2), m - 1), i, j),
        U(min(parent((m - 1) // 2), m - 1), i, upper((m - 1) // 2) if m % 2 == 1 else lower((m - 1) // 2))
        + (cut((m - 1) // 2) if m % 2 == 1 else -cut((m - 1) // 2))
        + U(min(parent((m - 1) // 2), m - 1), lower((m - 1) // 2) if m % 2 == 1 else upper((m - 1) // 2), j))

assert 0 < nodes()
assert all(kind(m) != 0 or (parent(link(m)) == m and m <= 2 * link(m) and 2 * link(m) + 2 < nodes()
                            and upper(link(m)) < n and lower(link(m)) < n) for m in range(nodes()))

# ---- Unpacking the three numbers that a certificate has for each pair. Any values would be sound.
def planes() -> Nat: ...
def level(l: Nat) -> Nat: ...
def byte(b: Nat, s: Nat, p: Nat, l: Nat) -> Nat: ...

@table(256)
def step(k: Nat) -> Real:
    return unit() * 0.875 ** k

scale = 16 / unit() ** 3

def code(m: Nat, s: Nat, i: Nat, j: Nat) -> Nat:
    return sum(256 ** b * byte(b, s, i * (i - 1) // 2 + j, link(m)) for b in range(planes()))

def rho(m: Nat, i: Nat, j: Nat) -> Real:
    return (2 * code(m, 0, i, j) + 1) * (i - j) ** 2 * step(level(link(m))) * 0.5 - U(m, j, i)

def touch(m: Nat, i: Nat, j: Nat) -> Real:
    k = code(m, 1, i, j)
    return max(U(m, i, j), rho(m, i, j)) if k == 0 else rho(m, i, j) + (2 * k - 1) * (i - j) ** 2 * step(level(link(m))) * 0.5

def extra(m: Nat, i: Nat, j: Nat) -> Real:
    k = code(m, 2, i, j)
    return 0 if k == 0 else k * scale * step(level(link(m))) / (U(m, i, j) + U(m, j, i))

# ---- For lo <= u <= hi, 1 / sqrt(u^2 + s) >= constant + linear u + (bend + e) u^2 - half s.
def room(lo: Real, r: Real, v: Real) -> Real:
    return 3 / (2 * r) - half(r) * lo ** 2 - (2 * v - lo) / v ** 2

def bend(lo: Real, hi: Real, r: Real, v: Real) -> Real:
    return max(-half(r), min(room(lo, r, v) / (v - lo) ** 2, 1 / (v ** 2 * max(hi, r))))

def constant(lo: Real, hi: Real, r: Real, v: Real, e: Real) -> Real:
    g = bend(lo, hi, r, v)
    return 2 / v + g * v ** 2 + e * lo * hi - max(0, g * (v - lo) ** 2 - room(lo, r, v))

def linear(lo: Real, hi: Real, r: Real, v: Real, e: Real) -> Real:
    return -(1 / v ** 2 + 2 * bend(lo, hi, r, v) * v + e * (lo + hi))

def across(m: Nat, i: Nat, j: Nat) -> Real:
    return -half(rho(m, i, j)) if j < i else -half(rho(m, j, i)) if i < j else 0

def square(m: Nat, i: Nat, j: Nat) -> Real:
    return bend(-U(m, j, i), U(m, i, j), rho(m, i, j), touch(m, i, j)) + extra(m, i, j)

def along(m: Nat, i: Nat, j: Nat) -> Real:
    return square(m, i, j) if j < i else square(m, j, i) if i < j else 0

def slope(m: Nat, i: Nat, j: Nat) -> Real:
    return linear(-U(m, j, i), U(m, i, j), rho(m, i, j), touch(m, i, j), extra(m, i, j))

# The trap plus these quadratics is at least the target: one matrix across the axis, and one along it.
assert all(kind(m) != 1 or (
    all(0 < rho(m, i, j) and 0 < touch(m, i, j) and 0 <= extra(m, i, j) for i in range(n) for j in range(i))
    and psd(n, lambda p, q: (wb / 2 + sum(across(m, p, k) for k in range(n)) if p == q else 0) - across(m, p, q))
    and psd(n + 1, lambda p, q:
        ((wa / 2 + sum(along(m, p, k) for k in range(n)) if p == q else 0) - along(m, p, q) if q < n
         else sum(slope(m, p, k) if k < p else -slope(m, k, p) if p < k else 0 for k in range(n))) if p < n
        else 0 if q < n
        else sum(constant(-U(m, j, i), U(m, i, j), rho(m, i, j), touch(m, i, j), extra(m, i, j))
                 for i in range(n) for j in range(i)) - target))
    for m in range(nodes()))
assert all(kind(m) <= 2 for m in range(nodes()))

# ---- The crystal to twelve places. The facts below hold for every planar arrangement within tol / 4 of it.
def zint(i: Nat) -> Nat:
    return (((997271889053511 if i < 1 else 998074874448977) if i < 2 else (998742840921286 if i < 3 else (999276940362147 if i < 4 else 999750042040517))) if i < 5 else ((1000249957959483 if i < 6 else 1000723059637853) if i < 7 else (1001257159078714 if i < 8 else (1001925125551023 if i < 9 else 1002728110946489))))

def xint(i: Nat) -> Nat:
    return (((1000008410781993 if i < 1 else 999940102310744) if i < 2 else (1000169416255800 if i < 3 else (999742946357571 if i < 4 else 1000261031716251))) if i < 5 else ((999738968283749 if i < 6 else 1000257053642429) if i < 7 else (999830583744200 if i < 8 else (1000059897689256 if i < 9 else 999991589218007))))

def Z(i: Nat) -> Real:
    return zint(i) / 1000000000000 - 1000

def X(i: Nat) -> Real:
    return xint(i) / 1000000000000 - 1000

tol = 0.0000000004
mu = 0.0000001  # The rate of quadratic growth.

radius = 0.148011554  # The energy grows at the rate mu while no pair has moved by more than this.
share = 4.00
nu = 0.021180915569  # Everywhere, it grows at the rate nu, apart from a loss that is below eps in a close cell.
eps = 0.000231776503403
lam = 0.868665952

def dist(i: Nat, j: Nat) -> Real:
    return sqrt((Z(i) - Z(j)) ** 2 + (X(i) - X(j)) ** 2)

# One pair decides between the crystal and its mirror image.
def pin(i: Nat, j: Nat) -> Real:
    return lam if i == 5 and j == 4 else 0

def stiff(r: Real) -> Real:
    return 1 / (2 * r ** 5) + 1 / ((r + radius) * r ** 4)

def radial(i: Nat, j: Nat) -> Real:
    return stiff(dist(i, j) + tol) * (share / (share + 1))

def soft(i: Nat, j: Nat) -> Real:
    return half(dist(i, j) - tol) + stiff(dist(i, j) + tol) * share * (radius / 2 + tol) ** 2

def spring(s: Nat, i: Nat, j: Nat) -> Real:
    return (pin(i, j) * (max(abs(X(i) - X(j)) - tol, 0) / (dist(i, j) + tol)) ** 2 / 8 - half(dist(i, j) - tol) if s == 0
            else -(half(dist(i, j) - tol) + pin(i, j)) if s == 1
            else -soft(i, j) if s == 2
            else radial(i, j) * (Z(i) - Z(j)) ** 2 - soft(i, j) if s == 3
            else 2 * radial(i, j) * (Z(i) - Z(j)) * (X(i) - X(j)) if s == 4
            else radial(i, j) * (X(i) - X(j)) ** 2 - soft(i, j))

def both(s: Nat, i: Nat, j: Nat) -> Real:
    return spring(s, i, j) if j < i else spring(s, j, i) if i < j else 0

def lap(s: Nat, d: Real, i: Nat, j: Nat) -> Real:
    return (d + sum(both(s, i, k) for k in range(n)) if i == j else 0) - both(s, i, j)

assert ((0 < tol and 0 < radius and 0 < share and 0 < mu and mu < nu and nu < wa / 2 and eps < (nu - mu) * (radius ** 2 / 2))
        and all(tol < dist(i, j) and 0 <= pin(i, j) and pin(i, j) <= half(dist(i, j) + tol) for i in range(n) for j in range(i))
        and psd(n, lambda p, q: lap(0, wb / 2 - nu, p, q))
        and psd(n, lambda p, q: lap(1, wc / 2 - nu, p, q))
        and psd(n, lambda p, q: lap(2, wc / 2 - mu, p, q))
        and psd(n + n, lambda p, q: (lap(3, wa / 2 - mu, p, q) if q < n else lap(4, 0, p, q - n)) if p < n
                else 0 if q < n else lap(5, wb / 2 - mu, p - n, q - n)))
assert all(kind(m) != 2 or sum(
    (half(dist(i, j) - tol) + pin(i, j)) * (max(U(m, i, j) - (Z(i) - Z(j)), U(m, j, i) + (Z(i) - Z(j))) + tol) ** 2
    for i in range(n) for j in range(i)) < eps for m in range(nodes()))
```

The certificate's arrays, by value or by size: nodes = 251811; unit = 1.0; kind: 251811; link: 251811; parent: 125905; upper: 125905; lower: 125905; place: 125905; planes = 4; level: 124159; byte: 4 × 3 × 45 × 124159.

## Proof

Comments that start with `-->` or `/->` are Lean's own output: what is new in the first goal and its hypotheses before the next tactic, apart from very long entries. In them, … is a subterm that hasn't changed since that goal or hypothesis was last shown.

```lean
/-! ## Coordinates, and sums over pairs -/
noncomputable section
namespace Ion
open Finset

/-- The sum over pairs `j < i < n`. -/
def PS (n : ℕ) (f : ℕ → ℕ → ℝ) : ℝ := ∑ i ∈ range n, ∑ j ∈ range i, f i j

lemma PS_le {n : ℕ} {f g : ℕ → ℕ → ℝ} (h : ∀ i < n, ∀ j < i, f i j ≤ g i j) : PS n f ≤ PS n g :=
  sum_le_sum fun i hi => sum_le_sum fun j hj => h i (mem_range.1 hi) j (mem_range.1 hj)

lemma PS_congr {n : ℕ} {f g : ℕ → ℕ → ℝ} (h : ∀ i < n, ∀ j < i, f i j = g i j) : PS n f = PS n g :=
  sum_congr rfl fun i hi => sum_congr rfl fun j hj => h i (mem_range.1 hi) j (mem_range.1 hj)

lemma PS_add (n : ℕ) (f g : ℕ → ℕ → ℝ) : PS n (fun i j => f i j + g i j) = PS n f + PS n g := by
  simp only [PS, sum_add_distrib]

lemma square_sum (n : ℕ) (F : ℕ → ℕ → ℝ) :
    ∑ i ∈ range n, ∑ j ∈ range n, F i j = ∑ i ∈ range n, F i i + PS n fun i j => F i j + F j i := by
  unfold PS
  --> ⊢ ∑ i ∈ range n, ∑ j ∈ range n, F i j = ∑ i ∈ range n, F i i + ∑ i ∈ range n, ∑ j ∈ range i, (fun i j => F i j + F j i) i j
  induction n with
  --> ⊢ ∑ i ∈ range 0, ∑ j ∈ range 0, F i j = ∑ i ∈ range 0, F i i + ∑ i ∈ range 0, …
  | zero => simp
  --> ih : ∑ i ∈ range n, ∑ j ∈ range n, F i j = ∑ i ∈ range n, F i i + ∑ i ∈ range n, ∑ j ∈ range i, (fun i j => F i j + F j i) i j
  --> ⊢ ∑ i ∈ range (n + 1), ∑ j ∈ range (n + 1), F i j = ∑ i ∈ range (n + 1), F i i + ∑ i ∈ range (n + 1), …
  | succ n ih => simp only [sum_range_succ, sum_add_distrib] at ih ⊢; /-> ih : ∑ i ∈ range n, ∑ j ∈ range n, F i j = ∑ i ∈ range n, F i i + (∑ x ∈ range n, ∑ x_1 ∈ range x, F x x_1 + ∑ x ∈ range n, ∑ x_1 ∈ range x, F x_1 x)  ⊢ ∑ x ∈ range n, ∑ j ∈ range n, F x j + ∑ j ∈ range n, F n j + (∑ x ∈ range n, F x n + F n n) = ∑ i ∈ range n, F i i + F n n + (∑ x ∈ range n, ∑ x_1 ∈ range x, F x x_1 + ∑ j ∈ range n, F n j + (∑ x ∈ range n, ∑ x_1 ∈ range x, F x_1 x + ∑ x ∈ range n, F x n)) -/ linarith

def sym (f : ℕ → ℕ → ℝ) (i j : ℕ) : ℝ := if j < i then f i j else if i < j then f j i else 0

/-- `d` times the identity, plus the graph Laplacian with weights `f`. -/
def lap (n : ℕ) (d : ℝ) (f : ℕ → ℕ → ℝ) (i j : ℕ) : ℝ :=
  (if i = j then d + ∑ k ∈ range n, sym f i k else 0) - sym f i j

def lin (n : ℕ) (f : ℕ → ℕ → ℝ) (i : ℕ) : ℝ :=
  ∑ k ∈ range n, if k < i then f i k else if i < k then -f k i else 0

lemma lap_form (n : ℕ) (d : ℝ) (f : ℕ → ℕ → ℝ) (x y : ℕ → ℝ) :
    ∑ i ∈ range n, ∑ j ∈ range n, x i * lap n d f i j * y j
      = d * ∑ i ∈ range n, x i * y i + PS n fun i j => f i j * ((x i - x j) * (y i - y j)) := by
  have h : ∀ i ∈ range n, ∑ j ∈ range n, x i * lap n d f i j * y j
      = d * (x i * y i) + ∑ j ∈ range n, sym f i j * (x i * (y i - y j)) := by
    intro i hi
    --> i : ℕ;  hi : i ∈ range n
    simp only [lap, mul_sub, sub_mul, sum_sub_distrib, mul_ite, ite_mul, mul_zero, zero_mul,
      sum_ite_eq, hi, if_true, ← sum_mul]
    --> ⊢ x i * (d + ∑ k ∈ range n, sym f i k) * y i - ∑ x_1 ∈ range n, x i * sym f i x_1 * y x_1 = d * (x i * y i) + ((∑ k ∈ range n, sym f i k) * (x i * y i) - ∑ x_1 ∈ range n, sym f i x_1 * (x i * y x_1))
    rw [sum_congr rfl fun j _ => (by ring : x i * sym f i j * y j = sym f i j * (x i * y j))]
    --> ⊢ … - ∑ j ∈ range n, sym f i j * (x i * y j) = …
    ring
  rw [sum_congr rfl h, sum_add_distrib, ← mul_sum, square_sum]
  --> ⊢ d * ∑ i ∈ range n, x i * y i + (∑ i ∈ range n, sym f i i * (x i * (y i - y i)) + PS n fun i j => sym f i j * (x i * (y i - y j)) + sym f j i * (x j * (y j - y i))) = …
  simp only [sub_self, mul_zero, sum_const_zero, zero_add]
  --> ⊢ (d * ∑ i ∈ range n, x i * y i + …) = …
  congr 1
  --> ⊢ (PS n fun i j => sym f i j * (x i * (y i - y j)) + sym f j i * (x j * (y j - y i))) = PS n fun i j => f i j * ((x i - x j) * (y i - y j))
  refine PS_congr fun i _ j hj => ?_
  --> i : ℕ;  x✝ : i < n;  j : ℕ;  hj : j < i
  --> ⊢ sym f i j * (x i * (y i - y j)) + sym f j i * (x j * (y j - y i)) = f i j * ((x i - x j) * (y i - y j))
  simp only [sym, hj, hj.not_gt, if_true, if_false]; /-> ⊢ f i j * (x i * (y i - y j)) + f i j * (x j * (y j - y i)) = f i j * ((x i - x j) * (y i - y j)) -/ ring

lemma lin_form (n : ℕ) (f : ℕ → ℕ → ℝ) (x : ℕ → ℝ) :
    ∑ i ∈ range n, x i * lin n f i = PS n fun i j => f i j * (x i - x j) := by
  simp only [lin, mul_sum]
  --> ⊢ (∑ i ∈ range n, ∑ i_1 ∈ range n, x i * if i_1 < i then f i i_1 else if i < i_1 then -f i_1 i else 0) = PS n fun i j => f i j * (x i - x j)
  rw [square_sum]
  --> ⊢ ((∑ i ∈ range n, x i * if i < i then f i i else if i < i then -f i i else 0) + PS n fun i j => (x i * if j < i then f i j else if i < j then -f j i else 0) + x j * if i < j then f j i else if j < i then -f i j else 0) = PS n fun i j => f i j * (x i - x j)
  simp only [lt_irrefl, if_false, mul_zero, sum_const_zero, zero_add]
  --> ⊢ (PS n …) = PS n fun i j => f i j * (x i - x j)
  refine PS_congr fun i _ j hj => ?_
  --> i : ℕ;  x✝ : i < n;  j : ℕ;  hj : j < i  ⊢ (… + …) = f i j * (x i - x j)
  simp only [hj, hj.not_gt, if_true, if_false]; /-> ⊢ x i * f i j + x j * -f i j = f i j * (x i - x j) -/ ring

lemma lap_psd {n : ℕ} {d : ℝ} {f : ℕ → ℕ → ℝ} (h : Numerics.psd n (lap n d f)) (x : ℕ → ℝ) :
    0 ≤ d * ∑ i ∈ range n, x i ^ 2 + PS n fun i j => f i j * (x i - x j) ^ 2 := by
  have := h x
  rw [lap_form] at this
  --> this : 0 ≤ d * ∑ i ∈ range n, x i * x i + PS n fun i j => f i j * ((x i - x j) * (x i - x j))
  simpa only [sq] using this

def dsq (z x y : ℕ → ℝ) (i j : ℕ) : ℝ := (z i - z j) ^ 2 + (x i - x j) ^ 2 + (y i - y j) ^ 2

/-- The energy in coordinates. `a`, `b` and `c` are the squared frequencies. -/
def En (n : ℕ) (a b c : ℝ) (z x y : ℕ → ℝ) : ℝ :=
  a / 2 * ∑ i ∈ range n, z i ^ 2 + b / 2 * ∑ i ∈ range n, x i ^ 2 + c / 2 * ∑ i ∈ range n, y i ^ 2
    + PS n fun i j => 1 / √(dsq z x y i j)

def Apart (n : ℕ) (z x y : ℕ → ℝ) : Prop := ∀ i < n, ∀ j < i, 0 < dsq z x y i j

def Ordered (n : ℕ) (z : ℕ → ℝ) : Prop := ∀ i < n, ∀ j ≤ i, z j ≤ z i

def Lower (n : ℕ) (a b c B : ℝ) : Prop :=
  ∀ z x y, Apart n z x y → Ordered n z → B ≤ En n a b c z x y

/-- The axes `p`, `q`, `s` have the squared frequencies `a`, `b`, `c`. -/
structure Axes (p q s : Fin 3) (a b c : ℝ) : Prop where
  ne : q ≠ p ∧ s ≠ p ∧ s ≠ q
  eq : ∀ r : Space, trap r = a / 2 * r p ^ 2 + b / 2 * r q ^ 2 + c / 2 * r s ^ 2

lemma Axes.dist {p q s : Fin 3} {a b c : ℝ} (h : Axes p q s a b c) (u v : Space) :
    ‖u - v‖ = √((u p - v p) ^ 2 + (u q - v q) ^ 2 + (u s - v s) ^ 2) := by
  have hu : (univ : Finset (Fin 3)) = {s, q, p} := by
    have := h.ne; clear h; revert p q s; /-> ⊢ ∀ {p q s : Fin 3}, q ≠ p ∧ s ≠ p ∧ s ≠ q → univ = {s, q, p} -/ decide
  rw [EuclideanSpace.norm_eq, hu, sum_insert (by simp [h.ne.2]), sum_pair h.ne.1]
  --> ⊢ √(‖(u - v).ofLp s‖ ^ 2 + (‖(u - v).ofLp q‖ ^ 2 + ‖(u - v).ofLp p‖ ^ 2)) = …
  congr 1
  --> ⊢ ‖(u - v).ofLp s‖ ^ 2 + … = … + (u.ofLp s - v.ofLp s) ^ 2
  simp only [PiLp.sub_apply, Real.norm_eq_abs, sq_abs]; /-> ⊢ (u.ofLp s - v.ofLp s) ^ 2 + ((u.ofLp q - v.ofLp q) ^ 2 + (u.ofLp p - v.ofLp p) ^ 2) = … -/ ring

lemma Axes.energy {p q s : Fin 3} {a b c : ℝ} (h : Axes p q s a b c) (r : ℕ → Space) :
    energy (fun i => r i) = En ions a b c (fun i => r i p) (fun i => r i q) (fun i => r i s) := by
  simp only [En, PS, mul_sum, ← sum_add_distrib, _root_.energy]
  --> ⊢ ∑ x, (trap (r ↑x) + ∑ x_1 < x, 1 / ‖r ↑x - r ↑x_1‖) = ∑ x ∈ range ions, (a / 2 * (r x).ofLp p ^ 2 + b / 2 * (r x).ofLp q ^ 2 + c / 2 * (r x).ofLp s ^ 2 + ∑ x_1 ∈ range x, 1 / √(dsq (fun i => (r i).ofLp p) (fun i => (r i).ofLp q) (fun i => (r i).ofLp s) x x_1))
  rw [sum_range]
  --> ⊢ … = ∑ i, (a / 2 * (r ↑i).ofLp p ^ 2 + b / 2 * (r ↑i).ofLp q ^ 2 + c / 2 * (r ↑i).ofLp s ^ 2 + ∑ x ∈ range ↑i, 1 / √(dsq (fun i => (r i).ofLp p) (fun i => (r i).ofLp q) (fun i => (r i).ofLp s) (↑i) x))
  refine sum_congr rfl fun i _ => ?_
  --> i : Fin ions;  x✝ : i ∈ univ  ⊢ trap (r ↑i) + ∑ x < i, 1 / ‖r ↑i - r ↑x‖ = … + …
  rw [h.eq, ← Nat.Iio_eq_range, ← Fin.map_valEmbedding_Iio, sum_map]
  --> ⊢ … + ∑ x < i, 1 / ‖r ↑i - r ↑x‖ = a / 2 * (r ↑i).ofLp p ^ 2 + b / 2 * (r ↑i).ofLp q ^ 2 + c / 2 * (r ↑i).ofLp s ^ 2 + ∑ x < i, 1 / √(dsq (fun i => (r i).ofLp p) (fun i => (r i).ofLp q) (fun i => (r i).ofLp s) (↑i) (Fin.valEmbedding x))
  simp only [h.dist]; /-> ⊢ … + ∑ x < i, 1 / √(((r ↑i).ofLp p - (r ↑x).ofLp p) ^ 2 + ((r ↑i).ofLp q - (r ↑x).ofLp q) ^ 2 + ((r ↑i).ofLp s - (r ↑x).ofLp s) ^ 2) = … -/ rfl

lemma energy_symm (x : Fin ions → Space) :
    energy x = ∑ i, trap (x i) + (∑ i, ∑ j, 1 / ‖x i - x j‖) / 2 := by
  obtain ⟨r, rfl⟩ : ∃ r : ℕ → Space, x = fun i : Fin ions => r i :=
    ⟨fun i => if h : i < ions then x ⟨i, h⟩ else 0, by funext i; /-> i : Fin ions  ⊢ x i = (fun i => if h : i < ions then x ⟨i, h⟩ else 0) ↑i -/ simp only [i.2, dif_pos]⟩
  --> ⊢ (energy fun i => r ↑i) = ∑ i, trap ((fun i => r ↑i) i) + (∑ i, ∑ j, 1 / ‖(fun i => r ↑i) i - (fun i => r ↑i) j‖) / 2
  have h := square_sum ions fun i j => 1 / ‖r i - r j‖
  --> h : ∑ i ∈ range ions, ∑ j ∈ range ions, 1 / ‖r i - r j‖ = ∑ i ∈ range ions, 1 / ‖r i - r i‖ + PS ions fun i j => 1 / ‖r i - r j‖ + 1 / ‖r j - r i‖
  rw [PS_add, show (fun i j => 1 / ‖r j - r i‖) = fun i j => 1 / ‖r i - r j‖ by
    simp only [norm_sub_rev]] at h
  --> h : … = ∑ i ∈ range ions, 1 / ‖r i - r i‖ + ((PS ions fun i j => 1 / ‖r i - r j‖) + PS ions fun i j => 1 / ‖r i - r j‖)
  simp only [sub_self, norm_zero, div_zero, sum_const_zero, zero_add, sum_range] at h
  --> h : ∑ i, ∑ i_1, 1 / ‖r ↑i - r ↑i_1‖ = (PS ions fun i j => 1 / ‖r i - r j‖) + PS ions fun i j => 1 / ‖r i - r j‖
  rw [h, add_self_div_two, energy, sum_add_distrib, PS, sum_range]
  --> ⊢ ∑ x, trap (r ↑x) + ∑ x, ∑ j < x, 1 / ‖r ↑x - r ↑j‖ = ∑ i, trap ((fun i => r ↑i) i) + ∑ i, ∑ j ∈ range ↑i, 1 / ‖r ↑i - r j‖
  refine congrArg _ (sum_congr rfl fun i _ => ?_)
  --> i : Fin ions;  x✝ : i ∈ univ  ⊢ ∑ j < i, 1 / ‖r ↑i - r ↑j‖ = ∑ j ∈ range ↑i, 1 / ‖r ↑i - r j‖
  rw [← Nat.Iio_eq_range, ← Fin.map_valEmbedding_Iio, sum_map]; /-> ⊢ ∑ j < i, 1 / ‖r ↑i - r ↑j‖ = ∑ x < i, 1 / ‖r ↑i - r (Fin.valEmbedding x)‖ -/ rfl

/-- The ions may be numbered in their order along an axis. -/
theorem Axes.claim {p q s : Fin 3} {a b c B : ℝ} (h : Axes p q s a b c) (hB : Lower ions a b c B) :
    Claim B := by
  intro x hx
  --> x : Fin ions → Space;  hx : Function.Injective x  ⊢ B ≤ _root_.energy x
  set σ := Tuple.sort fun i => x i p
  let r : ℕ → Space := fun i => if h : i < ions then x (σ ⟨i, h⟩) else 0
  have he : _root_.energy x = _root_.energy fun i => r i := by
    have : (fun i : Fin ions => r i) = fun i => x (σ i) := by funext i; /-> i : Fin ions  ⊢ r ↑i = x (σ i) -/ simp only [r, i.2, dif_pos]
    rw [this, energy_symm, energy_symm, ← Equiv.sum_comp σ fun i => trap (x i),
      ← Equiv.sum_comp σ fun i => ∑ j, 1 / ‖x i - x j‖]
    --> ⊢ ∑ i, trap (x (σ i)) + (∑ i, ∑ j, 1 / ‖x (σ i) - x j‖) / 2 = ∑ i, trap (x (σ i)) + (∑ i, ∑ j, 1 / ‖x (σ i) - x (σ j)‖) / 2
    congr 2
    --> ⊢ ∑ i, ∑ j, 1 / ‖x (σ i) - x j‖ = ∑ i, ∑ j, 1 / ‖x (σ i) - x (σ j)‖
    exact sum_congr rfl fun i _ => (Equiv.sum_comp σ fun j => 1 / ‖x (σ i) - x j‖).symm
  rw [he, h.energy]
  --> ⊢ B ≤ En ions a b c (fun i => (r i).ofLp p) (fun i => (r i).ofLp q) fun i => (r i).ofLp s
  refine hB _ _ _ (fun i hi j hj => ?_) (fun i hi j hj => ?_)
  --> i : ℕ;  hi : i < ions;  j : ℕ;  hj : j < i
  --> ⊢ 0 < dsq (fun i => (r i).ofLp p) (fun i => (r i).ofLp q) (fun i => (r i).ofLp s) i j
  · rw [← Real.sqrt_pos, dsq, ← h.dist, norm_sub_pos_iff]
    --> ⊢ r i ≠ r j
    simp only [r, hi, hj.trans hi, dif_pos]
    --> ⊢ x (σ ⟨i, hi⟩) ≠ x (σ ⟨j, ⋯⟩)
    exact fun e => hj.ne' (congrArg Fin.val (σ.injective (hx e)))
  --> i : ℕ;  hi : i < ions;  j : ℕ;  hj : j ≤ i  ⊢ (r j).ofLp p ≤ (r i).ofLp p
  · simp only [r, hi, hj.trans_lt hi, dif_pos]
    --> ⊢ (x (σ ⟨j, ⋯⟩)).ofLp p ≤ (x (σ ⟨i, hi⟩)).ofLp p
    exact Tuple.monotone_sort (fun i => x i p) (show (⟨j, _⟩ : Fin ions) ≤ ⟨i, hi⟩ from hj)

/-- The tangent to `1/r` as a function of `r²`. -/
lemma tangent {r ρ : ℝ} (hr : 0 < r) (hρ : 0 < ρ) :
    1 / r + 1 / (2 * ρ ^ 3) * r ^ 2 = 3 / (2 * ρ) + (1 / (2 * ρ ^ 3) + 1 / (r * ρ ^ 2)) * (r - ρ) ^ 2 := by
  field_simp; /-> ⊢ 2 * ρ ^ 3 + r ^ 3 = r * ρ ^ 2 * 3 + (r + 2 * ρ) * (r - ρ) ^ 2 -/ ring

end Ion
end

/-! ## A quadratic lower bound on each cell, and the tree of cells -/
noncomputable section
namespace Ion
open Finset

def half (ρ : ℝ) : ℝ := 1 / (2 * ρ ^ 3)

def room (lo ρ v : ℝ) : ℝ := 3 / (2 * ρ) - half ρ * lo ^ 2 - (2 * v - lo) / v ^ 2

def bend (lo hi ρ v : ℝ) : ℝ :=
  max (-half ρ) (min (room lo ρ v / (v - lo) ^ 2) (1 / (v ^ 2 * max hi ρ)))

def constant (lo hi ρ v e : ℝ) : ℝ :=
  2 / v + bend lo hi ρ v * v ^ 2 + e * lo * hi - max 0 (bend lo hi ρ v * (v - lo) ^ 2 - room lo ρ v)

def linear (lo hi ρ v e : ℝ) : ℝ := -(1 / v ^ 2 + 2 * bend lo hi ρ v * v + e * (lo + hi))

lemma pair_bound {lo hi ρ v e u s : ℝ} (hρ : 0 < ρ) (hv : 0 < v) (he : 0 ≤ e) (hl : lo ≤ u)
    (hh : u ≤ hi) (hs : 0 ≤ s) (hp : 0 < u ^ 2 + s) :
    constant lo hi ρ v e + linear lo hi ρ v e * u + (bend lo hi ρ v + e) * u ^ 2 - half ρ * s
      ≤ 1 / √(u ^ 2 + s) := by
  have hr := Real.sqrt_pos.2 hp
  --> hr : 0 < √(u ^ 2 + s)
  have hr2 := Real.sq_sqrt hp.le
  --> hr2 : √(u ^ 2 + s) ^ 2 = u ^ 2 + s
  generalize √(u ^ 2 + s) = r at *
  --> r : ℝ;  hr : 0 < r;  hr2 : r ^ 2 = u ^ 2 + s
  --> ⊢ constant lo hi ρ v e + linear lo hi ρ v e * u + (bend lo hi ρ v + e) * u ^ 2 - half ρ * s ≤ 1 / r
  have hw : 0 < half ρ := by unfold half; /-> ⊢ 0 < 1 / (2 * ρ ^ 3) -/ positivity
  have hm : 0 < max hi ρ := lt_max_of_lt_right hρ
  have g1 : -half ρ ≤ bend lo hi ρ v := le_max_left _ _
  have g2 : bend lo hi ρ v ≤ 1 / (v ^ 2 * max hi ρ) :=
    max_le (le_trans (by linarith) (by positivity : (0 : ℝ) ≤ _)) (min_le_right _ _)
  unfold constant linear
  --> ⊢ 2 / v + bend lo hi ρ v * v ^ 2 + e * lo * hi - max 0 (bend lo hi ρ v * (v - lo) ^ 2 - room lo ρ v) + -(1 / v ^ 2 + 2 * bend lo hi ρ v * v + e * (lo + hi)) * u + (bend lo hi ρ v + e) * u ^ 2 - half ρ * s ≤ 1 / r
  generalize bend lo hi ρ v = g at *
  --> g : ℝ;  g1 : -half ρ ≤ g;  g2 : g ≤ 1 / (v ^ 2 * max hi ρ)
  --> ⊢ 2 / v + g * v ^ 2 + e * lo * hi - max 0 (g * (v - lo) ^ 2 - room lo ρ v) + -(1 / v ^ 2 + 2 * g * v + e * (lo + hi)) * u + (g + e) * u ^ 2 - half ρ * s ≤ 1 / r
  have d1 := le_max_left 0 (g * (v - lo) ^ 2 - room lo ρ v)
  --> d1 : 0 ≤ max 0 (g * (v - lo) ^ 2 - room lo ρ v)
  have d2 := le_max_right 0 (g * (v - lo) ^ 2 - room lo ρ v)
  --> d2 : g * (v - lo) ^ 2 - room lo ρ v ≤ max 0 (g * (v - lo) ^ 2 - room lo ρ v)
  generalize max 0 (g * (v - lo) ^ 2 - room lo ρ v) = d at *
  --> d : ℝ;  d1 : 0 ≤ d;  d2 : g * (v - lo) ^ 2 - room lo ρ v ≤ d
  --> ⊢ 2 / v + g * v ^ 2 + e * lo * hi - d + … + (g + e) * u ^ 2 - half ρ * s ≤ 1 / r
  let φ : ℝ → ℝ := fun t => (2 * v - t) / v ^ 2 + g * (v - t) ^ 2 + half ρ * t ^ 2 - d
  have curve : ∀ t, 0 < t → t ≤ max hi ρ → φ t ≤ 1 / t + half ρ * t ^ 2 := by
    intro t h0 h1
    --> t : ℝ;  h0 : 0 < t;  h1 : t ≤ max hi ρ
    have a1 : g ≤ 1 / (v ^ 2 * t) := g2.trans (by gcongr)
    have a2 : 1 / t = (2 * v - t) / v ^ 2 + 1 / (v ^ 2 * t) * (v - t) ^ 2 := by field_simp; /-> ⊢ v ^ 2 = t * (2 * v - t) + (v - t) ^ 2 -/ ring
    have := mul_le_mul_of_nonneg_right a1 (sq_nonneg (v - t))
    --> this : g * (v - t) ^ 2 ≤ 1 / (v ^ 2 * t) * (v - t) ^ 2
    simp only [φ]; /-> ⊢ (2 * v - t) / v ^ 2 + g * (v - t) ^ 2 + half ρ * t ^ 2 - d ≤ 1 / t + half ρ * t ^ 2 -/ linarith
  have key : φ u ≤ 1 / r + half ρ * r ^ 2 := by
    rcases le_or_gt ρ u with h | h
    --> h : ρ ≤ u
    · have hu := hρ.trans_le h
      --> hu : 0 < u
      have hur : u ≤ r := by nlinarith
      refine (curve u hu (le_max_of_le_left hh)).trans ?_
      --> ⊢ 1 / u + half ρ * u ^ 2 ≤ 1 / r + half ρ * r ^ 2
      have a1 : 1 / r + half ρ * r ^ 2 - (1 / u + half ρ * u ^ 2)
          = (r - u) * (r * u * (r + u) - ρ * ρ * (ρ + ρ)) / (2 * ρ ^ 3 * r * u) := by
        unfold half; field_simp; /-> ⊢ (2 * ρ ^ 3 + r ^ 3) * u - r * (2 * ρ ^ 3 + u ^ 3) = (r - u) * (r * u * (r + u) - ρ ^ 3 * (1 + 1)) -/ ring
      have hρr := h.trans hur
      --> hρr : ρ ≤ r
      have a2 : ρ * ρ * (ρ + ρ) ≤ r * u * (r + u) := by gcongr
      rw [← sub_nonneg, a1]
      --> ⊢ 0 ≤ (r - u) * (r * u * (r + u) - ρ * ρ * (ρ + ρ)) / (2 * ρ ^ 3 * r * u)
      exact div_nonneg (mul_nonneg (by linarith) (by linarith)) (by positivity)
    --> h : u < ρ
    · have a1 : φ lo ≤ 3 / (2 * ρ) := by unfold room at d2; simp only [φ]; /-> d2 : g * (v - lo) ^ 2 - (3 / (2 * ρ) - half ρ * lo ^ 2 - (2 * v - lo) / v ^ 2) ≤ d  ⊢ (2 * v - lo) / v ^ 2 + g * (v - lo) ^ 2 + half ρ * lo ^ 2 - d ≤ 3 / (2 * ρ) -/ linarith
      have a2 : φ ρ ≤ 3 / (2 * ρ) := (curve ρ hρ (le_max_right _ _)).trans (by
        --> ⊢ 1 / ρ + half ρ * ρ ^ 2 ≤ 3 / (2 * ρ)
        rw [half, tangent hρ hρ]; /-> ⊢ 3 / (2 * ρ) + (1 / (2 * ρ ^ 3) + 1 / (ρ * ρ ^ 2)) * (ρ - ρ) ^ 2 ≤ 3 / (2 * ρ) -/ simp)
      have a3 : 3 / (2 * ρ) ≤ 1 / r + half ρ * r ^ 2 := by
        rw [half, tangent hr hρ]; /-> ⊢ 3 / (2 * ρ) ≤ 3 / (2 * ρ) + (1 / (2 * ρ ^ 3) + 1 / (r * ρ ^ 2)) * (r - ρ) ^ 2 -/ exact le_add_of_nonneg_right (by positivity)
      have a4 : (ρ - lo) * φ u = (ρ - u) * φ lo + (u - lo) * φ ρ
          - (g + half ρ) * (ρ - lo) * (ρ - u) * (u - lo) := by simp only [φ]; /-> ⊢ (ρ - lo) * ((2 * v - u) / v ^ 2 + g * (v - u) ^ 2 + half ρ * u ^ 2 - d) = (ρ - u) * ((2 * v - lo) / v ^ 2 + g * (v - lo) ^ 2 + half ρ * lo ^ 2 - d) + (u - lo) * ((2 * v - ρ) / v ^ 2 + g * (v - ρ) ^ 2 + half ρ * ρ ^ 2 - d) - … -/ ring
      have b1 : 0 < ρ - u := by linarith
      have b2 : 0 ≤ u - lo := by linarith
      have b3 : 0 < ρ - lo := by linarith
      have b4 : 0 ≤ g + half ρ := by linarith
      have a5 : 0 ≤ (g + half ρ) * (ρ - lo) * (ρ - u) * (u - lo) := by positivity
      refine le_trans (le_of_mul_le_mul_left ?_ b3) a3
      --> ⊢ (ρ - lo) * φ u ≤ (ρ - lo) * (3 / (2 * ρ))
      linarith [mul_le_mul_of_nonneg_left a1 b1.le, mul_le_mul_of_nonneg_left a2 b2]
  have e1 := mul_nonneg he (mul_nonneg (sub_nonneg.2 hl) (sub_nonneg.2 hh))
  --> e1 : 0 ≤ e * ((u - lo) * (hi - u))
  have e2 : (2 * v - u) / v ^ 2 = 2 / v - 1 / v ^ 2 * u := by field_simp
  simp only [φ, hr2, e2] at key
  --> key : 2 / v - 1 / v ^ 2 * u + g * (v - u) ^ 2 + half ρ * u ^ 2 - d ≤ 1 / r + half ρ * (u ^ 2 + s)
  linarith

/-- The cell whose separations are at most `U`. -/
def Inside (n : ℕ) (U : ℕ → ℕ → ℝ) (z : ℕ → ℝ) : Prop := ∀ i < n, ∀ j < n, z i - z j ≤ U i j

theorem leaf_bound {n : ℕ} {a b c T : ℝ} (hbc : b ≤ c) (U ρ v e : ℕ → ℕ → ℝ)
    (h1 : ∀ i < n, ∀ j < i, 0 < ρ i j ∧ 0 < v i j ∧ 0 ≤ e i j)
    (h2 : Numerics.psd n (lap n (b / 2) fun i j => -half (ρ i j)))
    (h3 : Numerics.psd (n + 1) fun p q =>
      if p < n then
        (if q < n then lap n (a / 2) (fun i j => bend (-U j i) (U i j) (ρ i j) (v i j) + e i j) p q
        else lin n (fun i j => linear (-U j i) (U i j) (ρ i j) (v i j) (e i j)) p)
      else if q < n then 0
      else PS n (fun i j => constant (-U j i) (U i j) (ρ i j) (v i j) (e i j)) - T)
    {z x y : ℕ → ℝ} (hd : Apart n z x y) (hU : Inside n U z) : T ≤ En n a b c z x y := by
  have border : ∀ (M : ℕ → ℕ → ℝ) (l : ℕ → ℝ) (k : ℝ), (Numerics.psd (n + 1) fun p q =>
      if p < n then (if q < n then M p q else l p) else if q < n then 0 else k) →
      0 ≤ ∑ i ∈ range n, ∑ j ∈ range n, z i * M i j * z j + ∑ i ∈ range n, z i * l i + k := by
    intro M l k h
    --> M : ℕ → ℕ → ℝ;  l : ℕ → ℝ;  k : ℝ
    --> h : Numerics.psd (n + 1) fun p q => if p < n then if q < n then M p q else l p else if q < n then 0 else k
    have := h fun i => if i < n then z i else 1
    --> this : 0 ≤ ∑ i ∈ range (n + 1), ∑ j ∈ range (n + 1), (if i < n then z i else 1) * (fun p q => if p < n then if q < n then M p q else l p else if q < n then 0 else k) i j * if j < n then z j else 1
    simp only [sum_range_succ, sum_add_distrib] at this
    simp only [sum_range] at this ⊢
    --> ⊢ 0 ≤ ∑ i, ∑ i_1, z ↑i * M ↑i ↑i_1 * z ↑i_1 + ∑ i, z ↑i * l ↑i + k
    simpa [add_assoc] using this
  have hz := border _ _ _ h3
  rw [lap_form, lin_form] at hz
  --> hz : 0 ≤ ((a / 2 * ∑ i ∈ range n, z i * z i + PS n fun i j => (… + e i j) * ((z i - z j) * (z i - z j))) + PS n fun i j => … * (z i - z j)) + …
  simp only [← sq] at hz
  --> hz : 0 ≤ ((a / 2 * ∑ x ∈ range n, z x ^ 2 + PS n fun i j => … * (z i - z j) ^ 2) + …) + …
  have hx := lap_psd h2 x
  --> hx : 0 ≤ b / 2 * ∑ i ∈ range n, x i ^ 2 + PS n fun i j => -half (ρ i j) * (x i - x j) ^ 2
  have hy := lap_psd h2 y
  --> hy : 0 ≤ b / 2 * ∑ i ∈ range n, y i ^ 2 + PS n fun i j => -half (ρ i j) * (y i - y j) ^ 2
  have hp : PS n (fun i j => constant (-U j i) (U i j) (ρ i j) (v i j) (e i j)
      + linear (-U j i) (U i j) (ρ i j) (v i j) (e i j) * (z i - z j)
      + (bend (-U j i) (U i j) (ρ i j) (v i j) + e i j) * (z i - z j) ^ 2
      + -half (ρ i j) * (x i - x j) ^ 2 + -half (ρ i j) * (y i - y j) ^ 2)
      ≤ PS n fun i j => 1 / √(dsq z x y i j) := by
    refine PS_le fun i hi j hj => ?_
    --> i : ℕ;  hi : i < n;  j : ℕ;  hj : j < i  ⊢ … ≤ 1 / √(dsq z x y i j)
    obtain ⟨p1, p2, p3⟩ := h1 i hi j hj
    --> p1 : 0 < ρ i j;  p2 : 0 < v i j;  p3 : 0 ≤ e i j
    have hd := hd i hi j hj
    --> hd : 0 < dsq z x y i j
    rw [dsq, add_assoc ((z i - z j) ^ 2)] at hd ⊢
    --> hd : 0 < (z i - z j) ^ 2 + ((x i - x j) ^ 2 + (y i - y j) ^ 2)
    --> ⊢ … ≤ 1 / √((z i - z j) ^ 2 + ((x i - x j) ^ 2 + (y i - y j) ^ 2))
    have := pair_bound (lo := -U j i) p1 p2 p3 (by linarith [hU j (hj.trans hi) i hi])
      (hU i hi j (hj.trans hi)) (by positivity) hd
    --> this : constant (-U j i) (U i j) (ρ i j) (v i j) (e i j) + linear (-U j i) (U i j) (ρ i j) (v i j) (e i j) * (z i - z j) + (bend (-U j i) (U i j) (ρ i j) (v i j) + e i j) * (z i - z j) ^ 2 - half (ρ i j) * ((x i - x j) ^ 2 + (y i - y j) ^ 2) ≤ 1 / √((z i - z j) ^ 2 + ((x i - x j) ^ 2 + (y i - y j) ^ 2))
    linarith
  simp only [PS_add] at hp
  --> hp : (((((PS n fun i j => …) + PS n fun i j => …) + PS n fun i j => …) + PS n fun i j => -half (ρ i j) * (x i - x j) ^ 2) + PS n fun i j => -half (ρ i j) * (y i - y j) ^ 2) ≤ …
  have : 0 ≤ (c - b) * ∑ i ∈ range n, y i ^ 2 := mul_nonneg (by linarith) (by positivity)
  unfold En
  --> ⊢ T ≤ a / 2 * ∑ i ∈ range n, z i ^ 2 + b / 2 * ∑ i ∈ range n, x i ^ 2 + c / 2 * ∑ i ∈ range n, y i ^ 2 + PS n fun i j => 1 / √(dsq z x y i j)
  linarith

/-- Two ions that are very far apart cost enough in the trap alone. -/
lemma far_bound {n : ℕ} {a b c T R : ℝ} (ha : 0 < a) (hb : 0 < b) (hc : 0 < c) (hR : 0 < R)
    (hT : T < a * R ^ 2 / 4) {z x y : ℕ → ℝ} (ho : Ordered n z) (h : En n a b c z x y < T) :
    Inside n (fun i j => if i ≤ j then 0 else R) z := by
  intro i hi j hj
  --> i : ℕ;  hi : i < n;  j : ℕ;  hj : j < n  ⊢ z i - z j ≤ (fun i j => if i ≤ j then 0 else R) i j
  dsimp only
  --> ⊢ z i - z j ≤ if i ≤ j then 0 else R
  split_ifs with hij
  --> hij : i ≤ j  ⊢ z i - z j ≤ 0
  · linarith [ho j hj i hij]
  --> hij : ¬i ≤ j  ⊢ z i - z j ≤ R
  · by_contra! hR'
    --> hR' : R < z i - z j  ⊢ False
    have h1 : z i ^ 2 + z j ^ 2 ≤ ∑ k ∈ range n, z k ^ 2 :=
      add_le_sum (f := fun k => z k ^ 2) (fun _ _ => sq_nonneg _) (mem_range.2 hi) (mem_range.2 hj) (by omega)
    have h2 : R ^ 2 / 2 ≤ ∑ k ∈ range n, z k ^ 2 := by nlinarith [sq_nonneg (z i + z j)]
    have h3 : 0 ≤ b / 2 * ∑ i ∈ range n, x i ^ 2 + c / 2 * ∑ i ∈ range n, y i ^ 2
      + PS n fun i j => 1 / √(dsq z x y i j) := by unfold PS; /-> ⊢ 0 ≤ … + ∑ i ∈ range n, ∑ j ∈ range i, (fun i j => 1 / √(dsq z x y i j)) i j -/ positivity
    unfold En at h
    --> h : (a / 2 * ∑ i ∈ range n, z i ^ 2 + b / 2 * ∑ i ∈ range n, x i ^ 2 + c / 2 * ∑ i ∈ range n, y i ^ 2 + PS n fun i j => 1 / √(dsq z x y i j)) < T
    nlinarith

/-- Cells `2k+1` and `2k+2` are the two sides of cut `k`. Every point of cell 0 lies in a leaf. -/
theorem cover {n nodes : ℕ} {z : ℕ → ℝ} (U : ℕ → ℕ → ℕ → ℝ) (kind link parent A B : ℕ → ℕ) (cut : ℕ → ℝ)
    (hU : ∀ m i j, m ≠ 0 → U m i j =
      min (U (min (parent ((m - 1) / 2)) (m - 1)) i j)
        (U (min (parent ((m - 1) / 2)) (m - 1)) i (if m % 2 = 1 then A ((m - 1) / 2) else B ((m - 1) / 2))
          + (if m % 2 = 1 then cut ((m - 1) / 2) else -cut ((m - 1) / 2))
          + U (min (parent ((m - 1) / 2)) (m - 1)) (if m % 2 = 1 then B ((m - 1) / 2) else A ((m - 1) / 2)) j))
    (h : ∀ m < nodes, kind m ≠ 0 ∨ (parent (link m) = m ∧ m ≤ 2 * link m ∧ 2 * link m + 2 < nodes
      ∧ A (link m) < n ∧ B (link m) < n))
    (hl : ∀ m < nodes, kind m ≠ 0 → ¬Inside n (U m) z) (m : ℕ) (hm : m < nodes) : ¬Inside n (U m) z := by
  induction' hd : nodes - m using Nat.strong_induction_on with d ih generalizing m
  --> d : ℕ;  ih : ∀ m < d, ∀ m_1 < nodes, nodes - m_1 = m → ¬Inside n (U m_1) z;  hd : nodes - m = d
  rcases h m hm with h0 | ⟨h1, h2, h3, h4, h5⟩
  --> h0 : kind m ≠ 0
  · exact hl m hm h0
  --> h1 : parent (link m) = m;  h2 : m ≤ 2 * link m;  h3 : 2 * link m + 2 < nodes;  h4 : A (link m) < n
  --> h5 : B (link m) < n
  intro hz
  --> hz : Inside n (U m) z  ⊢ False
  generalize link m = k at *
  --> k : ℕ;  h1 : parent k = m;  h2 : m ≤ 2 * k;  h3 : 2 * k + 2 < nodes;  h4 : A k < n;  h5 : B k < n
  rcases le_total (z (A k) - z (B k)) (cut k) with hc | hc
  --> hc : z (A k) - z (B k) ≤ cut k
  · refine ih (nodes - (2 * k + 1)) (by omega) (2 * k + 1) (by omega) rfl fun i hi j hj => ?_
    --> i : ℕ;  hi : i < n;  j : ℕ;  hj : j < n  ⊢ z i - z j ≤ U (2 * k + 1) i j
    rw [hU _ _ _ (by omega), show (2 * k + 1 - 1) / 2 = k by omega, h1, show min m (2 * k + 1 - 1) = m by omega]
    --> ⊢ z i - z j ≤ min (U m i j) ((U m i (if (2 * k + 1) % 2 = 1 then A k else B k) + if (2 * k + 1) % 2 = 1 then cut k else -cut k) + U m (if (2 * k + 1) % 2 = 1 then B k else A k) j)
    simp only [show (2 * k + 1) % 2 = 1 by omega, if_true]
    --> ⊢ z i - z j ≤ min (U m i j) (U m i (A k) + cut k + U m (B k) j)
    exact le_min (hz i hi j hj) (by linarith [hz i hi _ h4, hz _ h5 j hj])
  --> hc : cut k ≤ z (A k) - z (B k)
  · refine ih (nodes - (2 * k + 2)) (by omega) (2 * k + 2) (by omega) rfl fun i hi j hj => ?_
    --> i : ℕ;  hi : i < n;  j : ℕ;  hj : j < n  ⊢ z i - z j ≤ U (2 * k + 2) i j
    rw [hU _ _ _ (by omega), show (2 * k + 2 - 1) / 2 = k by omega, h1, show min m (2 * k + 2 - 1) = m by omega]
    --> ⊢ z i - z j ≤ min (U m i j) ((U m i (if (2 * k + 2) % 2 = 1 then A k else B k) + if (2 * k + 2) % 2 = 1 then cut k else -cut k) + U m (if (2 * k + 2) % 2 = 1 then B k else A k) j)
    simp only [show ¬(2 * k + 2) % 2 = 1 by omega, if_false]
    --> ⊢ z i - z j ≤ min (U m i j) (U m i (B k) + -cut k + U m (A k) j)
    exact le_min (hz i hi j hj) (by linarith [hz i hi _ h5, hz _ h4 j hj])

end Ion
end

/-! ## Quadratic growth of the energy around a planar crystal -/
noncomputable section
namespace Ion
open Finset

lemma tri {r r' a b c a' b' c' : ℝ} (h : 0 ≤ r) (h' : 0 ≤ r') (e : r ^ 2 = a ^ 2 + b ^ 2 + c ^ 2)
    (e' : r' ^ 2 = a' ^ 2 + b' ^ 2 + c' ^ 2) : (r - r') ^ 2 ≤ (a - a') ^ 2 + (b - b') ^ 2 + (c - c') ^ 2 := by
  have : a * a' + b * b' + c * c' ≤ r * r' := by
    refine (abs_le_of_sq_le_sq' ?_ (mul_nonneg h h')).2
    --> ⊢ (a * a' + b * b' + c * c') ^ 2 ≤ (r * r') ^ 2
    rw [mul_pow, e, e']
    --> ⊢ (a * a' + b * b' + c * c') ^ 2 ≤ (a ^ 2 + b ^ 2 + c ^ 2) * (a' ^ 2 + b' ^ 2 + c' ^ 2)
    linarith [sq_nonneg (a * b' - b * a'), sq_nonneg (a * c' - c * a'), sq_nonneg (b * c' - c * b')]
  linarith

/-- What is left of `1/r` after its linear part, on moving by `(p, q, s)` from `(u, v, 0)`. -/
def rem (u v p q s : ℝ) : ℝ :=
  1 / √((u + p) ^ 2 + (v + q) ^ 2 + s ^ 2) - 1 / √(u ^ 2 + v ^ 2) + (u * p + v * q) / √(u ^ 2 + v ^ 2) ^ 3

lemma rem_eq {u v u0 v0 p q s h : ℝ} (h0 : 0 < h) (hr : h < √(u0 ^ 2 + v0 ^ 2))
    (hn : (u - u0) ^ 2 + (v - v0) ^ 2 ≤ h ^ 2) (hd : 0 < (u + p) ^ 2 + (v + q) ^ 2 + s ^ 2) :
    ∃ r ρ, 0 < r ∧ 0 < ρ ∧ r ^ 2 = (u + p) ^ 2 + (v + q) ^ 2 + s ^ 2 ∧ ρ ^ 2 = u ^ 2 + v ^ 2 + 0 ^ 2
      ∧ ρ ≤ √(u0 ^ 2 + v0 ^ 2) + h ∧
      (1 / (2 * ρ ^ 3) + 1 / (r * ρ ^ 2)) * (r - ρ) ^ 2
        - half (√(u0 ^ 2 + v0 ^ 2) - h) * (p ^ 2 + q ^ 2 + s ^ 2) ≤ rem u v p q s := by
  have e0 := Real.sq_sqrt (by positivity : 0 ≤ u0 ^ 2 + v0 ^ 2)
  --> e0 : √(u0 ^ 2 + v0 ^ 2) ^ 2 = u0 ^ 2 + v0 ^ 2
  have e1 := Real.sq_sqrt (by positivity : 0 ≤ u ^ 2 + v ^ 2)
  --> e1 : √(u ^ 2 + v ^ 2) ^ 2 = u ^ 2 + v ^ 2
  have e2 := Real.sq_sqrt hd.le
  --> e2 : √((u + p) ^ 2 + (v + q) ^ 2 + s ^ 2) ^ 2 = (u + p) ^ 2 + (v + q) ^ 2 + s ^ 2
  have p1 := Real.sqrt_nonneg (u ^ 2 + v ^ 2)
  --> p1 : 0 ≤ √(u ^ 2 + v ^ 2)
  have p2 := Real.sqrt_pos.2 hd
  --> p2 : 0 < √((u + p) ^ 2 + (v + q) ^ 2 + s ^ 2)
  unfold rem
  --> ⊢ ∃ r ρ, 0 < r ∧ 0 < ρ ∧ … ∧ ρ ^ 2 = u ^ 2 + v ^ 2 + 0 ^ 2 ∧ ρ ≤ √(u0 ^ 2 + v0 ^ 2) + h ∧ … ≤ 1 / √((u + p) ^ 2 + (v + q) ^ 2 + s ^ 2) - 1 / √(u ^ 2 + v ^ 2) + (u * p + v * q) / √(u ^ 2 + v ^ 2) ^ 3
  generalize √(u0 ^ 2 + v0 ^ 2) = r0 at *
  --> r0 : ℝ;  hr : h < r0;  e0 : r0 ^ 2 = u0 ^ 2 + v0 ^ 2
  --> ⊢ ∃ r ρ, 0 < r ∧ 0 < ρ ∧ … ∧ ρ ^ 2 = u ^ 2 + v ^ 2 + 0 ^ 2 ∧ ρ ≤ r0 + h ∧ … - half (r0 - h) * (p ^ 2 + q ^ 2 + s ^ 2) ≤ …
  generalize √(u ^ 2 + v ^ 2) = ρ at *
  --> ρ : ℝ;  e1 : ρ ^ 2 = u ^ 2 + v ^ 2;  p1 : 0 ≤ ρ
  --> ⊢ ∃ r ρ_1, 0 < r ∧ 0 < ρ_1 ∧ … ∧ ρ_1 ^ 2 = u ^ 2 + v ^ 2 + 0 ^ 2 ∧ ρ_1 ≤ r0 + h ∧ (1 / (2 * ρ_1 ^ 3) + 1 / (r * ρ_1 ^ 2)) * (r - ρ_1) ^ 2 - … ≤ … - 1 / ρ + (u * p + v * q) / ρ ^ 3
  generalize √((u + p) ^ 2 + (v + q) ^ 2 + s ^ 2) = r at *
  --> r : ℝ;  e2 : r ^ 2 = (u + p) ^ 2 + (v + q) ^ 2 + s ^ 2;  p2 : 0 < r
  --> ⊢ ∃ r_1 ρ_1, 0 < r_1 ∧ 0 < ρ_1 ∧ r_1 ^ 2 = (u + p) ^ 2 + (v + q) ^ 2 + s ^ 2 ∧ ρ_1 ^ 2 = u ^ 2 + v ^ 2 + 0 ^ 2 ∧ ρ_1 ≤ r0 + h ∧ (1 / (2 * ρ_1 ^ 3) + 1 / (r_1 * ρ_1 ^ 2)) * (r_1 - ρ_1) ^ 2 - … ≤ 1 / r - 1 / ρ + (u * p + v * q) / ρ ^ 3
  have t := @tri ρ r0 u v 0 u0 v0 0 p1 (by linarith) (by linarith) (by linarith)
  --> t : (ρ - r0) ^ 2 ≤ (u - u0) ^ 2 + (v - v0) ^ 2 + (0 - 0) ^ 2
  obtain ⟨t1, t2⟩ := abs_le_of_sq_le_sq' (by linarith : (ρ - r0) ^ 2 ≤ h ^ 2) h0.le
  --> t1 : -h ≤ ρ - r0;  t2 : ρ - r0 ≤ h
  have hρ : 0 < ρ := by linarith
  refine ⟨r, ρ, p2, hρ, e2, by linarith, by linarith, ?_⟩
  --> ⊢ (1 / (2 * ρ ^ 3) + 1 / (r * ρ ^ 2)) * (r - ρ) ^ 2 - … ≤ …
  have hw : 1 / (2 * ρ ^ 3) * (p ^ 2 + q ^ 2 + s ^ 2) ≤ half (r0 - h) * (p ^ 2 + q ^ 2 + s ^ 2) := by
    have : 0 < r0 - h := by linarith
    unfold half; gcongr; /-> ⊢ r0 - h ≤ ρ -/ linarith
  rw [show u * p + v * q = (r ^ 2 - ρ ^ 2 - (p ^ 2 + q ^ 2 + s ^ 2)) / 2 by linarith]
  --> ⊢ … ≤ 1 / r - 1 / ρ + (r ^ 2 - ρ ^ 2 - (p ^ 2 + q ^ 2 + s ^ 2)) / 2 / ρ ^ 3
  refine (sub_le_sub_left hw _).trans (le_of_eq ?_)
  --> ⊢ … - 1 / (2 * ρ ^ 3) * (p ^ 2 + q ^ 2 + s ^ 2) = …
  field_simp; /-> ⊢ (r + 2 * ρ) * (r - ρ) ^ 2 - r * (p ^ 2 + q ^ 2 + s ^ 2) = 2 * ρ ^ 2 * (ρ - r) + r * … -/ ring

/-- A bound for any displacement, which is stiffer for a pair whose transverse order is kept. -/
lemma rem_far {u v u0 v0 p q s h l : ℝ} (h0 : 0 < h) (hr : h < √(u0 ^ 2 + v0 ^ 2))
    (hn : (u - u0) ^ 2 + (v - v0) ^ 2 ≤ h ^ 2) (hd : 0 < (u + p) ^ 2 + (v + q) ^ 2 + s ^ 2)
    (l0 : 0 ≤ l) (l1 : l ≤ half (√(u0 ^ 2 + v0 ^ 2) + h)) (hs : l = 0 ∨ 0 ≤ (v + q) * v) :
    -(half (√(u0 ^ 2 + v0 ^ 2) - h) + l) * (p ^ 2 + s ^ 2)
      + (l * (max (|v0| - h) 0 / (√(u0 ^ 2 + v0 ^ 2) + h)) ^ 2 / 8 - half (√(u0 ^ 2 + v0 ^ 2) - h)) * q ^ 2
      ≤ rem u v p q s := by
  obtain ⟨r, ρ, p1, p2, e1, e2, hρ, H⟩ := rem_eq h0 hr hn hd
  --> r ρ : ℝ;  p1 : 0 < r;  p2 : 0 < ρ;  e1 : r ^ 2 = (u + p) ^ 2 + (v + q) ^ 2 + s ^ 2
  --> e2 : ρ ^ 2 = u ^ 2 + v ^ 2 + 0 ^ 2;  hρ : ρ ≤ √(u0 ^ 2 + v0 ^ 2) + h
  --> H : (1 / (2 * ρ ^ 3) + 1 / (r * ρ ^ 2)) * (r - ρ) ^ 2 - half (√(u0 ^ 2 + v0 ^ 2) - h) * (p ^ 2 + q ^ 2 + s ^ 2) ≤ rem u v p q s
  generalize √(u0 ^ 2 + v0 ^ 2) = r0 at *
  --> r0 : ℝ;  hr : h < r0;  l1 : l ≤ half (r0 + h);  hρ : ρ ≤ r0 + h
  --> H : (1 / (2 * ρ ^ 3) + 1 / (r * ρ ^ 2)) * (r - ρ) ^ 2 - half (r0 - h) * (p ^ 2 + q ^ 2 + s ^ 2) ≤ rem u v p q s
  --> ⊢ -(half (r0 - h) + l) * (p ^ 2 + s ^ 2) + (l * (max (|v0| - h) 0 / (r0 + h)) ^ 2 / 8 - half (r0 - h)) * q ^ 2 ≤ rem u v p q s
  have a1 : l * (r - ρ) ^ 2 ≤ (1 / (2 * ρ ^ 3) + 1 / (r * ρ ^ 2)) * (r - ρ) ^ 2 := by
    gcongr
    --> ⊢ l ≤ 1 / (2 * ρ ^ 3) + 1 / (r * ρ ^ 2)
    refine le_add_of_le_of_nonneg (l1.trans ?_) (by positivity)
    --> ⊢ half (r0 + h) ≤ 1 / (2 * ρ ^ 3)
    unfold half; /-> ⊢ 1 / (2 * (r0 + h) ^ 3) ≤ 1 / (2 * ρ ^ 3) -/ gcongr
  rcases hs with rfl | hs
  --> l0 : 0 ≤ 0;  l1 : 0 ≤ half (r0 + h)
  --> a1 : 0 * (r - ρ) ^ 2 ≤ (1 / (2 * ρ ^ 3) + 1 / (r * ρ ^ 2)) * (r - ρ) ^ 2
  --> ⊢ -(half (r0 - h) + 0) * (p ^ 2 + s ^ 2) + (0 * (max (|v0| - h) 0 / (r0 + h)) ^ 2 / 8 - half (r0 - h)) * q ^ 2 ≤ rem u v p q s
  · linarith
  --> hs : 0 ≤ (v + q) * v
  obtain ⟨t, t0, t2⟩ : ∃ t : ℝ, 0 ≤ t ∧ t ^ 2 = u ^ 2 + (v + q) ^ 2 + 0 ^ 2 :=
    ⟨_, Real.sqrt_nonneg _, Real.sq_sqrt (by positivity)⟩
  have a2 := tri p1.le t0 e1 t2
  --> a2 : (r - t) ^ 2 ≤ (u + p - u) ^ 2 + (v + q - (v + q)) ^ 2 + (s - 0) ^ 2
  have a3 : (max (|v0| - h) 0 / (r0 + h)) ^ 2 ≤ (|v| / ρ) ^ 2 := by
    have : 0 < r0 + h := by linarith
    have b : |v0 - v| ≤ h := abs_le_of_sq_le_sq (by linarith [sq_nonneg (u - u0)]) h0.le
    have : max (|v0| - h) 0 ≤ |v| := max_le (by linarith [abs_sub_abs_le_abs_sub v0 v]) (abs_nonneg _)
    gcongr
  have a4 : (|v| / ρ) ^ 2 * q ^ 2 ≤ 4 * (t - ρ) ^ 2 := by
    rw [div_pow, sq_abs, div_mul_eq_mul_div, div_le_iff₀ (by positivity)]
    --> ⊢ v ^ 2 * q ^ 2 ≤ 4 * (t - ρ) ^ 2 * ρ ^ 2
    refine le_of_mul_le_mul_right ?_ (by positivity : 0 < (t + ρ) ^ 2)
    --> ⊢ v ^ 2 * q ^ 2 * (t + ρ) ^ 2 ≤ 4 * (t - ρ) ^ 2 * ρ ^ 2 * (t + ρ) ^ 2
    have b1 : 4 * (t - ρ) ^ 2 * ρ ^ 2 * (t + ρ) ^ 2 = q ^ 2 * (4 * ρ ^ 2 * (2 * v + q) ^ 2) := by
      rw [show 4 * (t - ρ) ^ 2 * ρ ^ 2 * (t + ρ) ^ 2 = 4 * ρ ^ 2 * (t ^ 2 - ρ ^ 2) ^ 2 by ring, t2, e2]; /-> ⊢ 4 * (u ^ 2 + v ^ 2 + 0 ^ 2) * (u ^ 2 + (v + q) ^ 2 + 0 ^ 2 - (u ^ 2 + v ^ 2 + 0 ^ 2)) ^ 2 = q ^ 2 * (4 * (u ^ 2 + v ^ 2 + 0 ^ 2) * (2 * v + q) ^ 2) -/ ring
    have b2 : v ^ 2 * (2 * t ^ 2 + 2 * ρ ^ 2) ≤ 4 * ρ ^ 2 * (2 * v + q) ^ 2 := by
      rw [t2, e2]
      --> ⊢ v ^ 2 * (2 * (u ^ 2 + (v + q) ^ 2 + 0 ^ 2) + 2 * (u ^ 2 + v ^ 2 + 0 ^ 2)) ≤ 4 * (u ^ 2 + v ^ 2 + 0 ^ 2) * (2 * v + q) ^ 2
      linarith [mul_nonneg hs (sq_nonneg u), mul_nonneg hs (sq_nonneg v), sq_nonneg (u * (v + q)),
        sq_nonneg (v * (v + q)), sq_nonneg (v ^ 2)]
    linarith [mul_le_mul_of_nonneg_left b2 (sq_nonneg q), sq_nonneg (v * q * (t - ρ))]
  have a5 : (max (|v0| - h) 0 / (r0 + h)) ^ 2 / 8 * q ^ 2 - p ^ 2 - s ^ 2 ≤ (r - ρ) ^ 2 := by
    linarith [mul_le_mul_of_nonneg_right a3 (sq_nonneg q), sq_nonneg (2 * r - t - ρ)]
  linarith [mul_le_mul_of_nonneg_left a5 l0]

def stiff (r R : ℝ) : ℝ := 1 / (2 * r ^ 5) + 1 / ((r + R) * r ^ 4)

/-- A bound for displacements of length at most `R`, which keeps most of the radial stiffness. -/
lemma rem_near {u v u0 v0 p q s h R m : ℝ} (h0 : 0 < h) (hr : h < √(u0 ^ 2 + v0 ^ 2))
    (hn : (u - u0) ^ 2 + (v - v0) ^ 2 ≤ h ^ 2) (hd : 0 < (u + p) ^ 2 + (v + q) ^ 2 + s ^ 2)
    (hR : 0 < R) (hm : 0 < m) (hs : p ^ 2 + q ^ 2 + s ^ 2 ≤ R ^ 2) :
    stiff (√(u0 ^ 2 + v0 ^ 2) + h) R * (m / (m + 1)) * (u0 * p + v0 * q) ^ 2
      - (half (√(u0 ^ 2 + v0 ^ 2) - h) + stiff (√(u0 ^ 2 + v0 ^ 2) + h) R * m * (R / 2 + h) ^ 2)
        * (p ^ 2 + q ^ 2 + s ^ 2) ≤ rem u v p q s := by
  obtain ⟨r, ρ, p1, p2, e1, e2, hρ, H⟩ := rem_eq h0 hr hn hd
  --> r ρ : ℝ;  p1 : 0 < r;  p2 : 0 < ρ;  e1 : r ^ 2 = (u + p) ^ 2 + (v + q) ^ 2 + s ^ 2
  --> e2 : ρ ^ 2 = u ^ 2 + v ^ 2 + 0 ^ 2;  hρ : ρ ≤ √(u0 ^ 2 + v0 ^ 2) + h
  --> H : (1 / (2 * ρ ^ 3) + 1 / (r * ρ ^ 2)) * (r - ρ) ^ 2 - half (√(u0 ^ 2 + v0 ^ 2) - h) * (p ^ 2 + q ^ 2 + s ^ 2) ≤ rem u v p q s
  generalize √(u0 ^ 2 + v0 ^ 2) = r0 at *
  --> r0 : ℝ;  hr : h < r0;  hρ : ρ ≤ r0 + h
  --> H : (1 / (2 * ρ ^ 3) + 1 / (r * ρ ^ 2)) * (r - ρ) ^ 2 - half (r0 - h) * (p ^ 2 + q ^ 2 + s ^ 2) ≤ rem u v p q s
  --> ⊢ stiff (r0 + h) R * (m / (m + 1)) * (u0 * p + v0 * q) ^ 2 - (half (r0 - h) + stiff (r0 + h) R * m * (R / 2 + h) ^ 2) * (p ^ 2 + q ^ 2 + s ^ 2) ≤ rem u v p q s
  obtain ⟨d, d0, d2⟩ : ∃ t : ℝ, 0 ≤ t ∧ t ^ 2 = p ^ 2 + q ^ 2 + s ^ 2 :=
    ⟨_, Real.sqrt_nonneg _, Real.sq_sqrt (by positivity)⟩
  have t := tri p1.le p2.le e1 e2
  --> t : (r - ρ) ^ 2 ≤ (u + p - u) ^ 2 + (v + q - v) ^ 2 + (s - 0) ^ 2
  have t1 := (abs_le_of_sq_le_sq' (by linarith : (r - ρ) ^ 2 ≤ R ^ 2) hR.le).2
  --> t1 : r - ρ ≤ R
  have t2 := (abs_le_of_sq_le_sq' (by linarith : d ^ 2 ≤ R ^ 2) hR.le).2
  --> t2 : d ≤ R
  have hp : 0 < r0 + h := by linarith
  have K0 : 0 ≤ stiff (r0 + h) R := by unfold stiff; /-> ⊢ 0 ≤ 1 / (2 * (r0 + h) ^ 5) + 1 / ((r0 + h + R) * (r0 + h) ^ 4) -/ positivity
  have a1 : stiff (r0 + h) R * (ρ * (r - ρ)) ^ 2 ≤ (1 / (2 * ρ ^ 3) + 1 / (r * ρ ^ 2)) * (r - ρ) ^ 2 :=
    calc _ ≤ (1 / (2 * ρ ^ 5) + 1 / (r * ρ ^ 4)) * (ρ * (r - ρ)) ^ 2 := by
          have : r ≤ r0 + h + R := by linarith
          unfold stiff; /-> ⊢ (1 / (2 * (r0 + h) ^ 5) + 1 / ((r0 + h + R) * (r0 + h) ^ 4)) * (ρ * (r - ρ)) ^ 2 ≤ … -/ gcongr
      _ = _ := by field_simp
  obtain ⟨c1, c2⟩ := abs_le_of_sq_le_sq' (a := (u - u0) * p + (v - v0) * q) (b := h * d) (by
    --> ⊢ ((u - u0) * p + (v - v0) * q) ^ 2 ≤ (h * d) ^ 2
    rw [mul_pow, d2]
    --> ⊢ ((u - u0) * p + (v - v0) * q) ^ 2 ≤ h ^ 2 * (p ^ 2 + q ^ 2 + s ^ 2)
    linarith [mul_le_mul_of_nonneg_right hn (by positivity : 0 ≤ p ^ 2 + q ^ 2), sq_nonneg (h * s),
      sq_nonneg ((u - u0) * q - (v - v0) * p)]) (by positivity)
  --> c1 : -(h * d) ≤ (u - u0) * p + (v - v0) * q;  c2 : (u - u0) * p + (v - v0) * q ≤ h * d
  have c3 := mul_le_mul_of_nonneg_right t2 d0
  --> c3 : d * d ≤ R * d
  have a2 : (ρ * (r - ρ) - (u0 * p + v0 * q)) ^ 2 ≤ ((R / 2 + h) * d) ^ 2 :=
    sq_le_sq' (by linarith [sq_nonneg d]) (by linarith [sq_nonneg (r - ρ)])
  rw [mul_pow, d2] at a2
  --> a2 : (ρ * (r - ρ) - (u0 * p + v0 * q)) ^ 2 ≤ (R / 2 + h) ^ 2 * (p ^ 2 + q ^ 2 + s ^ 2)
  generalize ρ * (r - ρ) = A at *
  --> A : ℝ;  a1 : stiff (r0 + h) R * A ^ 2 ≤ (1 / (2 * ρ ^ 3) + 1 / (r * ρ ^ 2)) * (r - ρ) ^ 2
  --> a2 : (A - (u0 * p + v0 * q)) ^ 2 ≤ (R / 2 + h) ^ 2 * (p ^ 2 + q ^ 2 + s ^ 2)
  generalize u0 * p + v0 * q = B at *
  --> B : ℝ;  a2 : (A - B) ^ 2 ≤ (R / 2 + h) ^ 2 * (p ^ 2 + q ^ 2 + s ^ 2)
  --> ⊢ stiff (r0 + h) R * (m / (m + 1)) * B ^ 2 - … ≤ rem u v p q s
  have a3 : m / (m + 1) * B ^ 2 - m * ((R / 2 + h) ^ 2 * (p ^ 2 + q ^ 2 + s ^ 2)) ≤ A ^ 2 := by
    have : A ^ 2 = m / (m + 1) * B ^ 2 - m * (A - B) ^ 2 + ((m + 1) * A - m * B) ^ 2 / (m + 1) := by
      field_simp; /-> ⊢ A ^ 2 * (m + 1) = m * (B ^ 2 - (m + 1) * (A - B) ^ 2) + (A * (m + 1) - m * B) ^ 2 -/ ring
    have b : 0 ≤ ((m + 1) * A - m * B) ^ 2 / (m + 1) := by positivity
    linarith [mul_le_mul_of_nonneg_left a2 hm.le]
  linarith [mul_le_mul_of_nonneg_left a3 K0]

def len (Z X : ℕ → ℝ) (i j : ℕ) : ℝ := √((Z i - Z j) ^ 2 + (X i - X j) ^ 2)

/-- The energy's derivative at `(Z, X, 0)` in the coordinate `W i`, where `W` is `Z` or `X`. -/
def grad (n : ℕ) (a : ℝ) (Z X W : ℕ → ℝ) (i : ℕ) : ℝ :=
  a * W i - lin n (fun i j => (W i - W j) / len Z X i j ^ 3) i

/-- The lower bound that quadratic growth at the rate `μ` gives. -/
def floorAt (n : ℕ) (a b c μ : ℝ) (Z X : ℕ → ℝ) : ℝ :=
  En n a b c Z X (fun _ => 0) - ∑ i ∈ range n, grad n a Z X Z i ^ 2 / (4 * μ)
    - ∑ i ∈ range n, grad n b Z X X i ^ 2 / (4 * μ)

lemma growth {n : ℕ} {a b c μ : ℝ} (hμ : 0 < μ) {Z X p q y : ℕ → ℝ}
    (h : 0 ≤ (a / 2 - μ) * ∑ i ∈ range n, p i ^ 2 + (b / 2 - μ) * ∑ i ∈ range n, q i ^ 2
      + (c / 2 - μ) * ∑ i ∈ range n, y i ^ 2
      + PS n fun i j => rem (Z i - Z j) (X i - X j) (p i - p j) (q i - q j) (y i - y j)) :
    floorAt n a b c μ Z X ≤ En n a b c (fun i => Z i + p i) (fun i => X i + q i) y := by
  have one : ∀ (a : ℝ) (W p : ℕ → ℝ), a / 2 * ∑ i ∈ range n, W i ^ 2 + (a / 2 - μ) * ∑ i ∈ range n, p i ^ 2
      + PS n (fun i j => (W i - W j) / len Z X i j ^ 3 * (p i - p j))
      ≤ a / 2 * ∑ i ∈ range n, (W i + p i) ^ 2 + ∑ i ∈ range n, grad n a Z X W i ^ 2 / (4 * μ) := by
    intro a W p
    --> h : 0 ≤ (a✝ / 2 - μ) * ∑ i ∈ range n, p✝ i ^ 2 + … + … + PS n fun i j => rem (Z i - Z j) (X i - X j) (p✝ i - p✝ j) (q i - q j) (y i - y j)
    --> W : ℕ → ℝ
    rw [← lin_form]
    --> ⊢ … + ∑ i ∈ range n, p i * lin n (fun i j => (W i - W j) / len Z X i j ^ 3) i ≤ …
    simp only [mul_sum, ← sum_add_distrib]
    --> ⊢ ∑ x ∈ range n, (a / 2 * W x ^ 2 + (a / 2 - μ) * p x ^ 2 + p x * lin n … x) ≤ ∑ x ∈ range n, (a / 2 * (W x + p x) ^ 2 + grad n a Z X W x ^ 2 / (4 * μ))
    refine sum_le_sum fun i _ => ?_
    --> i : ℕ;  x✝ : i ∈ range n
    --> ⊢ a / 2 * W i ^ 2 + (a / 2 - μ) * p i ^ 2 + p i * lin n … i ≤ a / 2 * (W i + p i) ^ 2 + grad n a Z X W i ^ 2 / (4 * μ)
    have : -(grad n a Z X W i * p i) - μ * p i ^ 2 ≤ grad n a Z X W i ^ 2 / (4 * μ) := by
      rw [le_div_iff₀ (by positivity)]; /-> ⊢ (-(grad n a Z X W i * p i) - μ * p i ^ 2) * (4 * μ) ≤ grad n a Z X W i ^ 2 -/ linarith [sq_nonneg (grad n a Z X W i + 2 * μ * p i)]
    generalize grad n a Z X W i ^ 2 / (4 * μ) = G at *
    --> G : ℝ;  this : -(grad n a Z X W i * p i) - μ * p i ^ 2 ≤ G  ⊢ … ≤ a / 2 * (W i + p i) ^ 2 + G
    unfold grad at this; /-> this : -((a * W i - lin n (fun i j => (W i - W j) / len Z X i j ^ 3) i) * p i) - μ * p i ^ 2 ≤ G -/ linarith
  have two : PS n (fun i j => rem (Z i - Z j) (X i - X j) (p i - p j) (q i - q j) (y i - y j)
      + 1 / √(dsq Z X (fun _ => 0) i j))
      = PS n fun i j => 1 / √(dsq (fun i => Z i + p i) (fun i => X i + q i) y i j)
        + (Z i - Z j) / len Z X i j ^ 3 * (p i - p j) + (X i - X j) / len Z X i j ^ 3 * (q i - q j) := by
    refine PS_congr fun i _ j _ => ?_
    --> i : ℕ;  x✝¹ : i < n;  j : ℕ;  x✝ : j < i
    --> ⊢ rem (Z i - Z j) (X i - X j) (p i - p j) (q i - q j) (y i - y j) + 1 / √(dsq Z X (fun x => 0) i j) = 1 / √(dsq (fun i => Z i + p i) (fun i => X i + q i) y i j) + (Z i - Z j) / len Z X i j ^ 3 * (p i - p j) + (X i - X j) / len Z X i j ^ 3 * (q i - q j)
    simp only [rem, dsq, len, add_sub_add_comm, sub_self, zero_pow two_ne_zero, add_zero]; ring
  --> two : (PS n fun i j => rem (Z i - Z j) (X i - X j) (p i - p j) (q i - q j) (y i - y j) + 1 / √(dsq Z X (fun x => 0) i j)) = PS n fun i j => 1 / √(dsq (fun i => Z i + p i) (fun i => X i + q i) y i j) + (Z i - Z j) / len Z X i j ^ 3 * (p i - p j) + (X i - X j) / len Z X i j ^ 3 * (q i - q j)
  simp only [PS_add] at two
  --> two : ((PS n fun i j => …) + PS n fun i j => 1 / √(dsq Z X (fun x => 0) i j)) = ((PS n fun i j => …) + PS n fun i j => …) + PS n fun i j => …
  simp only [floorAt, En, zero_pow two_ne_zero, sum_const_zero, mul_zero]
  --> ⊢ (a / 2 * ∑ i ∈ range n, Z i ^ 2 + b / 2 * ∑ i ∈ range n, X i ^ 2 + 0 + PS n fun i j => 1 / √(dsq Z X (fun x => 0) i j)) - ∑ i ∈ range n, grad n a Z X Z i ^ 2 / (4 * μ) - ∑ i ∈ range n, grad n b Z X X i ^ 2 / (4 * μ) ≤ a / 2 * ∑ x ∈ range n, (Z x + p x) ^ 2 + b / 2 * ∑ x ∈ range n, (X x + q x) ^ 2 + c / 2 * ∑ i ∈ range n, y i ^ 2 + PS n fun i j => 1 / √(dsq (fun i => Z i + p i) (fun i => X i + q i) y i j)
  linarith [one a Z p, one b X q, (by positivity : 0 ≤ μ * ∑ i ∈ range n, y i ^ 2)]

lemma block_psd {n : ℕ} {A B C : ℕ → ℕ → ℝ} (h : Numerics.psd (n + n) fun p q =>
      if p < n then (if q < n then A p q else B p (q - n)) else if q < n then 0 else C (p - n) (q - n))
    (x y : ℕ → ℝ) : 0 ≤ ∑ i ∈ range n, ∑ j ∈ range n, x i * A i j * x j
      + (∑ i ∈ range n, ∑ j ∈ range n, x i * B i j * y j + ∑ i ∈ range n, ∑ j ∈ range n, y i * C i j * y j) := by
  have := h fun i => if i < n then x i else y (i - n)
  --> this : 0 ≤ ∑ i ∈ range (n + n), ∑ j ∈ range (n + n), (if i < n then x i else y (i - n)) * (fun p q => if p < n then if q < n then A p q else B p (q - n) else if q < n then 0 else C (p - n) (q - n)) i j * if j < n then x j else y (j - n)
  simp only [sum_range_add, sum_add_distrib] at this
  simp only [sum_range] at this ⊢
  --> ⊢ 0 ≤ ∑ i, ∑ i_1, x ↑i * A ↑i ↑i_1 * x ↑i_1 + (∑ i, ∑ i_1, x ↑i * B ↑i ↑i_1 * y ↑i_1 + ∑ i, ∑ i_1, y ↑i * C ↑i ↑i_1 * y ↑i_1)
  simpa using this

section
variable (n : ℕ) (a b c h R m μ ν l ε : ℝ) (I J : ℕ) (Z X : ℕ → ℝ)

def pin (i j : ℕ) : ℝ := if i = I ∧ j = J then l else 0
def radial (i j : ℕ) : ℝ := stiff (len Z X i j + h) R * (m / (m + 1))
def soft (i j : ℕ) : ℝ := half (len Z X i j - h) + stiff (len Z X i j + h) R * m * (R / 2 + h) ^ 2

/-- The numerical facts about the rough crystal `(Z, X, 0)`. -/
def Rigid : Prop :=
  (0 < h ∧ 0 < R ∧ 0 < m ∧ 0 < μ ∧ μ < ν ∧ ν < a / 2 ∧ ε < (ν - μ) * (R ^ 2 / 2)) ∧
  (∀ i < n, ∀ j < i, h < len Z X i j ∧ 0 ≤ pin l I J i j ∧ pin l I J i j ≤ half (len Z X i j + h)) ∧
  Numerics.psd n (lap n (b / 2 - ν) fun i j =>
    pin l I J i j * (max (|X i - X j| - h) 0 / (len Z X i j + h)) ^ 2 / 8 - half (len Z X i j - h)) ∧
  Numerics.psd n (lap n (c / 2 - ν) fun i j => -(half (len Z X i j - h) + pin l I J i j)) ∧
  Numerics.psd n (lap n (c / 2 - μ) fun i j => -soft h R m Z X i j) ∧
  Numerics.psd (n + n) fun p q =>
    if p < n then
      (if q < n then
        lap n (a / 2 - μ) (fun i j => radial h R m Z X i j * (Z i - Z j) ^ 2 - soft h R m Z X i j) p q
      else lap n 0 (fun i j => 2 * radial h R m Z X i j * (Z i - Z j) * (X i - X j)) p (q - n))
    else if q < n then 0
    else lap n (b / 2 - μ) (fun i j => radial h R m Z X i j * (X i - X j) ^ 2 - soft h R m Z X i j) (p - n) (q - n)

/-- The cell `U` is close to the rough crystal along the axis. -/
def Close (U : ℕ → ℕ → ℝ) : Prop :=
  PS n (fun i j => (half (len Z X i j - h) + pin l I J i j)
    * (max (U i j - (Z i - Z j)) (U j i + (Z i - Z j)) + h) ^ 2) < ε

variable {n a b c h R m μ ν l ε I J Z X}

theorem local_bound (H : Rigid n a b c h R m μ ν l ε I J Z X) {U : ℕ → ℕ → ℝ}
    (hC : Close n h l ε I J Z X U) {Z' X' : ℕ → ℝ}
    (hn : ∀ i < n, |Z' i - Z i| ≤ h / 4 ∧ |X' i - X i| ≤ h / 4)
    {z x y : ℕ → ℝ} (hd : Apart n z x y) (hU : Inside n U z) :
    floorAt n a b c μ Z' X' ≤ En n a b c z x y := by
  wlog hs : 0 ≤ (x I - x J) * (X' I - X' J) generalizing x
  --> this : ∀ {x : ℕ → ℝ}, Apart n z x y → 0 ≤ (x I - x J) * (X' I - X' J) → floorAt n a b c μ Z' X' ≤ En n a b c z x y
  --> hs : ¬0 ≤ (x I - x J) * (X' I - X' J)
  · have e : dsq z (fun i => -x i) y = dsq z x y := by funext i j; simp only [dsq]; /-> i j : ℕ  ⊢ (z i - z j) ^ 2 + (-x i - -x j) ^ 2 + (y i - y j) ^ 2 = (z i - z j) ^ 2 + (x i - x j) ^ 2 + (y i - y j) ^ 2 -/ ring
    have := @this (fun i => -x i) (by rwa [Apart, e]) (by linarith)
    --> this : floorAt n a b c μ Z' X' ≤ En n a b c z (fun i => -x i) y
    simpa only [En, e, neg_sq] using this
  --> hs : 0 ≤ (x I - x J) * (X' I - X' J)
  obtain ⟨⟨h0, hR, hm, hμ, hν, ha, hε⟩, hp, A1, A2, B1, B2⟩ := H
  --> h0 : 0 < h;  hR : 0 < R;  hm : 0 < m;  hμ : 0 < μ;  hν : μ < ν;  ha : ν < a / 2
  --> hε : ε < (ν - μ) * (R ^ 2 / 2)
  --> hp : ∀ i < n, ∀ j < i, h < len Z X i j ∧ 0 ≤ pin l I J i j ∧ pin l I J i j ≤ half (len Z X i j + h)
  --> A1 : Numerics.psd n (lap n (b / 2 - ν) fun i j => pin l I J i j * (max (|X i - X j| - h) 0 / (len Z X i j + h)) ^ 2 / 8 - half (len Z X i j - h))
  --> A2 : Numerics.psd n (lap n (c / 2 - ν) fun i j => -(half (len Z X i j - h) + pin l I J i j))
  --> B1 : Numerics.psd n (lap n (c / 2 - μ) fun i j => -soft h R m Z X i j)
  --> B2 : Numerics.psd (n + n) fun p q => if p < n then if q < n then lap n (a / 2 - μ) (fun i j => radial h R m Z X i j * (Z i - Z j) ^ 2 - soft h R m Z X i j) p q else lap n 0 (fun i j => 2 * radial h R m Z X i j * (Z i - Z j) * (X i - X j)) p (q - n) else if q < n then 0 else lap n (b / 2 - μ) (fun i j => radial h R m Z X i j * (X i - X j) ^ 2 - soft h R m Z X i j) (p - n) (q - n)
  obtain ⟨p, rfl⟩ : ∃ p : ℕ → ℝ, z = fun i => Z' i + p i := ⟨fun i => z i - Z' i, by simp⟩
  --> ⊢ floorAt n a b c μ Z' X' ≤ En n a b c (fun i => Z' i + p i) x y
  obtain ⟨q, rfl⟩ : ∃ q : ℕ → ℝ, x = fun i => X' i + q i := ⟨fun i => x i - X' i, by simp⟩
  --> ⊢ floorAt n a b c μ Z' X' ≤ En n a b c (fun i => Z' i + p i) (fun i => X' i + q i) y
  simp only [Apart, dsq, add_sub_add_comm] at hd hs
  --> hd : ∀ i < n, ∀ j < i, 0 < (Z' i - Z' j + (p i - p j)) ^ 2 + (X' i - X' j + (q i - q j)) ^ 2 + (y i - y j) ^ 2
  --> hs : 0 ≤ (X' I - X' J + (q I - q J)) * (X' I - X' J)
  have hh : ∀ i < n, ∀ j < i, (Z' i - Z' j - (Z i - Z j)) ^ 2 + (X' i - X' j - (X i - X j)) ^ 2 ≤ h ^ 2 := by
    intro i hi j hj
    --> i : ℕ;  hi : i < n;  j : ℕ;  hj : j < i
    have a1 := hn i hi
    --> a1 : |Z' i - Z i| ≤ h / 4 ∧ |X' i - X i| ≤ h / 4
    have a2 := hn j (hj.trans hi)
    --> a2 : |Z' j - Z j| ≤ h / 4 ∧ |X' j - X j| ≤ h / 4
    simp only [abs_le] at a1 a2
    --> a1 : (-(h / 4) ≤ Z' i - Z i ∧ Z' i - Z i ≤ h / 4) ∧ -(h / 4) ≤ X' i - X i ∧ X' i - X i ≤ h / 4
    --> a2 : (-(h / 4) ≤ Z' j - Z j ∧ Z' j - Z j ≤ h / 4) ∧ -(h / 4) ≤ X' j - X j ∧ X' j - X j ≤ h / 4
    have b1 : (Z' i - Z' j - (Z i - Z j)) ^ 2 ≤ (h / 2) ^ 2 := sq_le_sq' (by linarith) (by linarith)
    have b2 : (X' i - X' j - (X i - X j)) ^ 2 ≤ (h / 2) ^ 2 := sq_le_sq' (by linarith) (by linarith)
    linarith [sq_nonneg h]
  apply growth hμ
  --> ⊢ 0 ≤ (a / 2 - μ) * ∑ i ∈ range n, p i ^ 2 + (b / 2 - μ) * ∑ i ∈ range n, q i ^ 2 + (c / 2 - μ) * ∑ i ∈ range n, y i ^ 2 + PS n fun i j => rem (Z' i - Z' j) (X' i - X' j) (p i - p j) (q i - q j) (y i - y j)
  rcases le_total (∑ i ∈ range n, p i ^ 2 + ∑ i ∈ range n, q i ^ 2 + ∑ i ∈ range n, y i ^ 2) (R ^ 2 / 2)
    with hS | hS
  --> hS : ∑ i ∈ range n, p i ^ 2 + ∑ i ∈ range n, q i ^ 2 + ∑ i ∈ range n, y i ^ 2 ≤ R ^ 2 / 2
  · have key := PS_le (n := n) fun i hi j hj =>
      rem_near h0 (hp i hi j hj).1 (hh i hi j hj) (hd i hi j hj) hR hm (by
        --> i : ℕ;  hi : i < n;  j : ℕ;  hj : j < i
        --> ⊢ (p i - p j) ^ 2 + (q i - q j) ^ 2 + (y i - y j) ^ 2 ≤ R ^ 2
        have : ∀ z : ℕ → ℝ, (z i - z j) ^ 2 ≤ 2 * ∑ k ∈ range n, z k ^ 2 := fun z => by
          --> ⊢ (z i - z j) ^ 2 ≤ 2 * ∑ k ∈ range n, z k ^ 2
          linarith [sq_nonneg (z i + z j), add_le_sum (f := fun k => z k ^ 2) (fun _ _ => sq_nonneg _)
            (mem_range.2 hi) (mem_range.2 (hj.trans hi)) hj.ne']
        linarith [this p, this q, this y])
    --> key : (PS n fun i j => stiff (√((Z i - Z j) ^ 2 + (X i - X j) ^ 2) + h) R * (m / (m + 1)) * ((Z i - Z j) * (p i - p j) + (X i - X j) * (q i - q j)) ^ 2 - (half (√((Z i - Z j) ^ 2 + (X i - X j) ^ 2) - h) + stiff (√((Z i - Z j) ^ 2 + (X i - X j) ^ 2) + h) R * m * (R / 2 + h) ^ 2) * ((p i - p j) ^ 2 + (q i - q j) ^ 2 + (y i - y j) ^ 2)) ≤ PS n fun i j => rem (Z' i - Z' j) (X' i - X' j) (p i - p j) (q i - q j) (y i - y j)
    have b1 := lap_psd B1 y
    --> b1 : 0 ≤ (c / 2 - μ) * ∑ i ∈ range n, y i ^ 2 + PS n fun i j => -soft h R m Z X i j * (y i - y j) ^ 2
    have b2 := block_psd B2 p q
    simp only [lap_form, ← sq] at b2
    --> b2 : 0 ≤ ((a / 2 - μ) * ∑ x ∈ range n, p x ^ 2 + PS n fun i j => (… - soft h R m Z X i j) * (p i - p j) ^ 2) + ((0 * ∑ i ∈ range n, p i * q i + PS n fun i j => … * ((p i - p j) * (q i - q j))) + ((b / 2 - μ) * ∑ x ∈ range n, q x ^ 2 + PS n fun i j => (… - soft h R m Z X i j) * (q i - q j) ^ 2))
    replace key := le_trans (PS_le (f := fun i j =>
      (radial h R m Z X i j * (Z i - Z j) ^ 2 - soft h R m Z X i j) * (p i - p j) ^ 2
      + 2 * radial h R m Z X i j * (Z i - Z j) * (X i - X j) * ((p i - p j) * (q i - q j))
      + (radial h R m Z X i j * (X i - X j) ^ 2 - soft h R m Z X i j) * (q i - q j) ^ 2
      + -soft h R m Z X i j * (y i - y j) ^ 2) fun i _ j _ => le_of_eq (by
        --> i : ℕ;  x✝¹ : i < n;  j : ℕ;  x✝ : j < i  ⊢ (long)
        simp only [radial, soft, len]; ring)) key
    --> key : (PS n fun i j => (radial h R m Z X i j * (Z i - Z j) ^ 2 - soft h R m Z X i j) * (p i - p j) ^ 2 + 2 * radial h R m Z X i j * (Z i - Z j) * (X i - X j) * ((p i - p j) * (q i - q j)) + (radial h R m Z X i j * (X i - X j) ^ 2 - soft h R m Z X i j) * (q i - q j) ^ 2 + -soft h R m Z X i j * (y i - y j) ^ 2) ≤ …
    simp only [PS_add] at key
    --> key : ((((PS n fun i j => …) + PS n fun i j => …) + PS n fun i j => …) + PS n fun i j => …) ≤ …
    linarith
  --> hS : R ^ 2 / 2 ≤ ∑ i ∈ range n, p i ^ 2 + ∑ i ∈ range n, q i ^ 2 + ∑ i ∈ range n, y i ^ 2
  · have key : PS n (fun i j =>
        (pin l I J i j * (max (|X i - X j| - h) 0 / (len Z X i j + h)) ^ 2 / 8 - half (len Z X i j - h))
          * (q i - q j) ^ 2 + -(half (len Z X i j - h) + pin l I J i j) * (y i - y j) ^ 2)
        ≤ PS n fun i j => rem (Z' i - Z' j) (X' i - X' j) (p i - p j) (q i - q j) (y i - y j)
          + (half (len Z X i j - h) + pin l I J i j)
            * (max (U i j - (Z i - Z j)) (U j i + (Z i - Z j)) + h) ^ 2 := by
      refine PS_le fun i hi j hj => ?_
      --> i : ℕ;  hi : i < n;  j : ℕ;  hj : j < i
      --> ⊢ (pin l I J i j * (max (|X i - X j| - h) 0 / (len Z X i j + h)) ^ 2 / 8 - half (len Z X i j - h)) * (q i - q j) ^ 2 + -(half (len Z X i j - h) + pin l I J i j) * (y i - y j) ^ 2 ≤ rem (Z' i - Z' j) (X' i - X' j) (p i - p j) (q i - q j) (y i - y j) + (half (len Z X i j - h) + pin l I J i j) * (max (U i j - (Z i - Z j)) (U j i + (Z i - Z j)) + h) ^ 2
      obtain ⟨p1, p2, p3⟩ := hp i hi j hj
      --> p1 : h < len Z X i j;  p2 : 0 ≤ pin l I J i j;  p3 : pin l I J i j ≤ half (len Z X i j + h)
      have f := rem_far h0 p1 (hh i hi j hj) (hd i hi j hj) p2 p3 (by
        --> ⊢ pin l I J i j = 0 ∨ 0 ≤ (X' i - X' j + (q i - q j)) * (X' i - X' j)
        unfold pin; split_ifs with e
        --> e : i = I ∧ j = J  ⊢ l = 0 ∨ 0 ≤ (X' i - X' j + (q i - q j)) * (X' i - X' j)
        · right; rw [e.1, e.2]; /-> ⊢ 0 ≤ (X' I - X' J + (q I - q J)) * (X' I - X' J) -/ exact hs
        --> e : ¬(i = I ∧ j = J)  ⊢ 0 = 0 ∨ 0 ≤ (X' i - X' j + (q i - q j)) * (X' i - X' j)
        · left; /-> ⊢ 0 = 0 -/ rfl)
      --> f : -(half (√((Z i - Z j) ^ 2 + (X i - X j) ^ 2) - h) + pin l I J i j) * ((p i - p j) ^ 2 + (y i - y j) ^ 2) + (pin l I J i j * (max (|X i - X j| - h) 0 / (√((Z i - Z j) ^ 2 + (X i - X j) ^ 2) + h)) ^ 2 / 8 - half (√((Z i - Z j) ^ 2 + (X i - X j) ^ 2) - h)) * (q i - q j) ^ 2 ≤ rem (Z' i - Z' j) (X' i - X' j) (p i - p j) (q i - q j) (y i - y j)
      have a1 := (hn i hi).1
      --> a1 : |Z' i - Z i| ≤ h / 4
      have a2 := (hn j (hj.trans hi)).1
      --> a2 : |Z' j - Z j| ≤ h / 4
      simp only [abs_le] at a1 a2
      --> a1 : -(h / 4) ≤ Z' i - Z i ∧ Z' i - Z i ≤ h / 4;  a2 : -(h / 4) ≤ Z' j - Z j ∧ Z' j - Z j ≤ h / 4
      have u1 := hU i hi j (hj.trans hi)
      --> u1 : (fun i => Z' i + p i) i - (fun i => Z' i + p i) j ≤ U i j
      have u2 := hU j (hj.trans hi) i hi
      --> u2 : (fun i => Z' i + p i) j - (fun i => Z' i + p i) i ≤ U j i
      have m1 := le_max_left (U i j - (Z i - Z j)) (U j i + (Z i - Z j))
      --> m1 : U i j - (Z i - Z j) ≤ max (U i j - (Z i - Z j)) (U j i + (Z i - Z j))
      have m2 := le_max_right (U i j - (Z i - Z j)) (U j i + (Z i - Z j))
      --> m2 : U j i + (Z i - Z j) ≤ max (U i j - (Z i - Z j)) (U j i + (Z i - Z j))
      dsimp only at u1 u2
      --> u1 : Z' i + p i - (Z' j + p j) ≤ U i j;  u2 : Z' j + p j - (Z' i + p i) ≤ U j i
      have b : (p i - p j) ^ 2 ≤ (max (U i j - (Z i - Z j)) (U j i + (Z i - Z j)) + h) ^ 2 :=
        sq_le_sq' (by linarith) (by linarith)
      have w : 0 ≤ half (len Z X i j - h) + pin l I J i j := by
        have := sub_pos.2 p1
        --> this : 0 < len Z X i j - h
        unfold half; /-> ⊢ 0 ≤ 1 / (2 * (len Z X i j - h) ^ 3) + pin l I J i j -/ positivity
      have := mul_le_mul_of_nonneg_left b w
      --> this : (half (len Z X i j - h) + pin l I J i j) * (p i - p j) ^ 2 ≤ (half (len Z X i j - h) + pin l I J i j) * (max (U i j - (Z i - Z j)) (U j i + (Z i - Z j)) + h) ^ 2
      unfold len at this ⊢
      --> this : (half (√((Z i - Z j) ^ 2 + (X i - X j) ^ 2) - h) + pin l I J i j) * (p i - p j) ^ 2 ≤ (half (√((Z i - Z j) ^ 2 + (X i - X j) ^ 2) - h) + pin l I J i j) * …
      --> ⊢ (pin l I J i j * (max (|X i - X j| - h) 0 / (√((Z i - Z j) ^ 2 + (X i - X j) ^ 2) + h)) ^ 2 / 8 - half (√((Z i - Z j) ^ 2 + (X i - X j) ^ 2) - h)) * (q i - q j) ^ 2 + -(half (√((Z i - Z j) ^ 2 + (X i - X j) ^ 2) - h) + pin l I J i j) * (y i - y j) ^ 2 ≤ … + (half (√((Z i - Z j) ^ 2 + (X i - X j) ^ 2) - h) + pin l I J i j) * …
      linarith
    simp only [PS_add] at key
    --> key : ((PS n fun i j => …) + PS n fun i j => …) ≤ (PS n fun i j => …) + PS n fun i j => …
    have c1 := mul_le_mul_of_nonneg_left hS (sub_nonneg.2 hν.le)
    --> c1 : (ν - μ) * (R ^ 2 / 2) ≤ (ν - μ) * (∑ i ∈ range n, p i ^ 2 + ∑ i ∈ range n, q i ^ 2 + ∑ i ∈ range n, y i ^ 2)
    have c2 : 0 ≤ (a / 2 - ν) * ∑ i ∈ range n, p i ^ 2 := mul_nonneg (by linarith) (by positivity)
    unfold Close at hC
    --> hC : (PS n fun i j => (half (len Z X i j - h) + pin l I J i j) * (max (U i j - (Z i - Z j)) (U j i + (Z i - Z j)) + h) ^ 2) < ε
    linarith [lap_psd A1 q, lap_psd A2 y]
end

/-- The numerical facts about a rough chain `(Z, 0, 0)` in a trap that is stiff enough to need no cells. -/
def Straight (n : ℕ) (a b h μ : ℝ) (Z : ℕ → ℝ) : Prop :=
  (0 < h ∧ 0 < μ ∧ μ < a / 2) ∧ (∀ i < n, ∀ j < i, h < Z i - Z j) ∧
  Numerics.psd n (lap n (b / 2 - μ) fun i j => -half (3 / 4 * (Z i - Z j - h)))

theorem chain_bound {n : ℕ} {a b c h μ : ℝ} {Z Z' X' : ℕ → ℝ} (hbc : b ≤ c) (H : Straight n a b h μ Z)
    (hn : ∀ i < n, |Z' i - Z i| ≤ h / 4) (hX : ∀ i < n, X' i = 0) :
    Lower n a b c (floorAt n a b c μ Z' X') := by
  intro z x y hd ho
  --> z x y : ℕ → ℝ;  hd : Apart n z x y;  ho : Ordered n z  ⊢ floorAt n a b c μ Z' X' ≤ En n a b c z x y
  obtain ⟨⟨h0, hμ, ha⟩, hp, A⟩ := H
  --> h0 : 0 < h;  hμ : 0 < μ;  ha : μ < a / 2;  hp : ∀ i < n, ∀ j < i, h < Z i - Z j
  --> A : Numerics.psd n (lap n (b / 2 - μ) fun i j => -half (3 / 4 * (Z i - Z j - h)))
  obtain ⟨p, rfl⟩ : ∃ p : ℕ → ℝ, z = fun i => Z' i + p i := ⟨fun i => z i - Z' i, by simp⟩
  --> ⊢ floorAt n a b c μ Z' X' ≤ En n a b c (fun i => Z' i + p i) x y
  obtain ⟨q, rfl⟩ : ∃ q : ℕ → ℝ, x = fun i => X' i + q i := ⟨fun i => x i - X' i, by simp⟩
  --> ⊢ floorAt n a b c μ Z' X' ≤ En n a b c (fun i => Z' i + p i) (fun i => X' i + q i) y
  simp only [Apart, dsq, add_sub_add_comm] at hd
  --> hd : ∀ i < n, ∀ j < i, 0 < (Z' i - Z' j + (p i - p j)) ^ 2 + (X' i - X' j + (q i - q j)) ^ 2 + (y i - y j) ^ 2
  apply growth hμ
  --> ⊢ 0 ≤ (a / 2 - μ) * ∑ i ∈ range n, p i ^ 2 + (b / 2 - μ) * ∑ i ∈ range n, q i ^ 2 + (c / 2 - μ) * ∑ i ∈ range n, y i ^ 2 + PS n fun i j => rem (Z' i - Z' j) (X' i - X' j) (p i - p j) (q i - q j) (y i - y j)
  have key : PS n (fun i j => -half (3 / 4 * (Z i - Z j - h)) * (q i - q j) ^ 2
      + -half (3 / 4 * (Z i - Z j - h)) * (y i - y j) ^ 2)
      ≤ PS n fun i j => rem (Z' i - Z' j) (X' i - X' j) (p i - p j) (q i - q j) (y i - y j) := by
    refine PS_le fun i hi j hj => ?_
    --> i : ℕ;  hi : i < n;  j : ℕ;  hj : j < i
    --> ⊢ -half (3 / 4 * (Z i - Z j - h)) * (q i - q j) ^ 2 + -half (3 / 4 * (Z i - Z j - h)) * (y i - y j) ^ 2 ≤ rem (Z' i - Z' j) (X' i - X' j) (p i - p j) (q i - q j) (y i - y j)
    have a1 := abs_le.1 (hn i hi)
    --> a1 : -(h / 4) ≤ Z' i - Z i ∧ Z' i - Z i ≤ h / 4
    have a2 := abs_le.1 (hn j (hj.trans hi))
    --> a2 : -(h / 4) ≤ Z' j - Z j ∧ Z' j - Z j ≤ h / 4
    have a3 : 0 < Z i - Z j - h := by linarith [hp i hi j hj]
    have a4 : Z i - Z j - h ≤ Z' i - Z' j := by linarith
    have a5 : 0 ≤ Z' i - Z' j + (p i - p j) := by have := ho i hi j hj.le; dsimp only at this; /-> this : Z' j + p j ≤ Z' i + p i -/ linarith
    have d := hd i hi j hj
    --> d : 0 < (Z' i - Z' j + (p i - p j)) ^ 2 + (X' i - X' j + (q i - q j)) ^ 2 + (y i - y j) ^ 2
    rw [hX i hi, hX j (hj.trans hi), sub_self] at d ⊢
    --> d : 0 < (Z' i - Z' j + (p i - p j)) ^ 2 + (0 + (q i - q j)) ^ 2 + (y i - y j) ^ 2
    --> ⊢ … ≤ rem (Z' i - Z' j) 0 (p i - p j) (q i - q j) (y i - y j)
    generalize Z' i - Z' j = v at *
    --> v : ℝ;  a4 : Z i - Z j - h ≤ v;  a5 : 0 ≤ v + (p i - p j)
    --> d : 0 < (v + (p i - p j)) ^ 2 + (0 + (q i - q j)) ^ 2 + (y i - y j) ^ 2
    --> ⊢ … ≤ rem v 0 (p i - p j) (q i - q j) (y i - y j)
    generalize p i - p j = δ at *
    --> δ : ℝ;  a5 : 0 ≤ v + δ;  d : 0 < (v + δ) ^ 2 + (0 + (q i - q j)) ^ 2 + (y i - y j) ^ 2
    --> ⊢ … ≤ rem v 0 δ (q i - q j) (y i - y j)
    have hv := a3.trans_le a4
    --> hv : 0 < v
    have hw : half (3 / 4 * v) * ((q i - q j) ^ 2 + (y i - y j) ^ 2)
        ≤ half (3 / 4 * (Z i - Z j - h)) * ((q i - q j) ^ 2 + (y i - y j) ^ 2) := by unfold half; /-> ⊢ 1 / (2 * (3 / 4 * v) ^ 3) * ((q i - q j) ^ 2 + (y i - y j) ^ 2) ≤ 1 / (2 * (3 / 4 * (Z i - Z j - h)) ^ 3) * ((q i - q j) ^ 2 + (y i - y j) ^ 2) -/ gcongr
    have e : √(v ^ 2 + 0 ^ 2) = v := by simp [hv.le]
    rw [zero_add, add_assoc] at d
    --> d : 0 < (v + δ) ^ 2 + ((q i - q j) ^ 2 + (y i - y j) ^ 2)
    have f := pair_bound (ρ := 3 / 4 * v) (by positivity) hv le_rfl a5 le_rfl (by positivity) d
    --> f : constant 0 (v + δ) (3 / 4 * v) v 0 + linear 0 (v + δ) (3 / 4 * v) v 0 * (v + δ) + (bend 0 (v + δ) (3 / 4 * v) v + 0) * (v + δ) ^ 2 - half (3 / 4 * v) * ((q i - q j) ^ 2 + (y i - y j) ^ 2) ≤ 1 / √((v + δ) ^ 2 + ((q i - q j) ^ 2 + (y i - y j) ^ 2))
    have r0 : room 0 (3 / 4 * v) v = 0 := by unfold room; field_simp; /-> ⊢ v * (4 - 2 * v * half (3 * v / 4) * 0 ^ 2) - 2 * (2 * v - 0) = 2 * v ^ 2 * 0 -/ ring
    have b0 : bend 0 (v + δ) (3 / 4 * v) v = 0 := by
      rw [bend, r0, zero_div, min_eq_left (by positivity), max_eq_right]
      --> ⊢ -half (3 / 4 * v) ≤ 0
      rw [neg_nonpos, half]; /-> ⊢ 0 ≤ 1 / (2 * (3 / 4 * v) ^ 3) -/ positivity
    have e2 : 2 / v - 1 / v ^ 2 * (v + δ) = 1 / v - v * δ / v ^ 3 := by field_simp; /-> ⊢ 2 * v - (v + δ) = v - δ -/ ring
    simp only [constant, linear, r0, b0, zero_mul, mul_zero, sub_zero, add_zero, max_self] at f
    --> f : 2 / v + -(1 / v ^ 2) * (v + δ) - … ≤ …
    rw [rem, e, zero_add, add_assoc ((v + δ) ^ 2), zero_mul, add_zero]
    --> ⊢ … ≤ 1 / √((v + δ) ^ 2 + ((q i - q j) ^ 2 + (y i - y j) ^ 2)) - 1 / v + v * δ / v ^ 3
    linarith
  simp only [PS_add] at key
  --> key : ((PS n fun i j => …) + PS n fun i j => …) ≤ …
  have c1 : 0 ≤ (a / 2 - μ) * ∑ i ∈ range n, p i ^ 2 := mul_nonneg (by linarith) (by positivity)
  have c2 : 0 ≤ (c - b) * ∑ i ∈ range n, y i ^ 2 := mul_nonneg (by linarith) (by positivity)
  linarith [lap_psd A q, lap_psd A y]

end Ion
end

/-! ## The crystal's energy and forces, in exact integer arithmetic that the kernel checks -/
namespace Ion
open Finset

/-- A crystal in fixed point with the unit `S`. `T i j` is a little below the inverse distance.
The squared frequencies are `a / d` and `b / d`. -/
structure Fine where
  (n : ℕ) (S a b d : ℤ) (Z X : ℕ → ℤ) (T : ℕ → ℕ → ℤ)

def total (f : ℕ → ℤ) : ℕ → ℤ
  | 0 => 0
  | n + 1 => total f n + f n

lemma cast_total (f : ℕ → ℤ) (n : ℕ) : (total f n : ℝ) = ∑ i ∈ range n, (f i : ℝ) := by
  induction n with
  --> ⊢ ↑(total f 0) = ∑ i ∈ range 0, ↑(f i)
  | zero => simp [total]
  --> ih : ↑(total f n) = ∑ i ∈ range n, ↑(f i)  ⊢ ↑(total f (n + 1)) = ∑ i ∈ range (n + 1), ↑(f i)
  | succ n ih => simp [total, sum_range_succ, ih]

lemma inverse_root {r t ε : ℝ} (hr : 0 ≤ r) (t0 : 0 ≤ t) (t1 : t ≤ 1024) (e0 : 0 ≤ 1 - r ^ 2 * t ^ 2)
    (e1 : 1 - r ^ 2 * t ^ 2 ≤ ε / 4194304) (hε : ε ≤ 1) :
    0 < r ∧ t * (3 - r ^ 2 * t ^ 2) / 2 ≤ 1 / r ∧ 1 / r ≤ t * (3 - r ^ 2 * t ^ 2) / 2 + ε ^ 2
      ∧ ∀ u, |u| ≤ r → |u / r ^ 3 - t ^ 3 * u| ≤ ε := by
  have r0 : 0 < r := hr.lt_of_ne (by rintro rfl; /-> hr : 0 ≤ 0;  e0 : 0 ≤ 1 - 0 ^ 2 * t ^ 2;  e1 : 1 - 0 ^ 2 * t ^ 2 ≤ ε / 4194304  ⊢ False -/ linarith)
  have tp : 0 < t := t0.lt_of_ne (by rintro rfl; /-> t0 : 0 ≤ 0;  t1 : 0 ≤ 1024;  e0 : 0 ≤ 1 - r ^ 2 * 0 ^ 2;  e1 : 1 - r ^ 2 * 0 ^ 2 ≤ ε / 4194304  ⊢ False -/ linarith)
  obtain ⟨x, x0, rfl⟩ : ∃ x, 0 < x ∧ r = x / t := ⟨r * t, by positivity, by field_simp⟩
  --> ⊢ 0 < x / t ∧ t * (3 - (x / t) ^ 2 * t ^ 2) / 2 ≤ 1 / (x / t) ∧ 1 / (x / t) ≤ t * (3 - (x / t) ^ 2 * t ^ 2) / 2 + ε ^ 2 ∧ ∀ (u : ℝ), |u| ≤ x / t → |u / (x / t) ^ 3 - t ^ 3 * u| ≤ ε
  rw [show (x / t) ^ 2 * t ^ 2 = x ^ 2 by field_simp] at *
  --> e0 : 0 ≤ 1 - x ^ 2;  e1 : 1 - x ^ 2 ≤ ε / 4194304
  --> ⊢ 0 < x / t ∧ t * (3 - x ^ 2) / 2 ≤ 1 / (x / t) ∧ 1 / (x / t) ≤ t * (3 - x ^ 2) / 2 + ε ^ 2 ∧ …
  have x1 : 0 ≤ 1 - x := by nlinarith
  have x2 : 1 - x ≤ ε / 4194304 := by nlinarith
  have x3 : 9 / 10 ≤ x := by linarith
  have x4 : x ≤ 1 := by linarith
  have ε0 : 0 ≤ ε := by linarith
  have e : 1 / (x / t) = t * (3 - x ^ 2) / 2 + t * (1 - x) ^ 2 * (x + 2) / (2 * x) := by field_simp; /-> ⊢ 2 = x * (3 - x ^ 2) + (1 - x) ^ 2 * (x + 2) -/ ring
  refine ⟨r0, ?_, ?_, fun u hu => ?_⟩
  --> ⊢ t * (3 - x ^ 2) / 2 ≤ 1 / (x / t)
  · rw [e]; /-> ⊢ t * (3 - x ^ 2) / 2 ≤ t * (3 - x ^ 2) / 2 + t * (1 - x) ^ 2 * (x + 2) / (2 * x) -/ exact le_add_of_nonneg_right (by positivity)
  --> ⊢ 1 / (x / t) ≤ t * (3 - x ^ 2) / 2 + ε ^ 2
  · have : t * (1 - x) ^ 2 * (x + 2) / (2 * x) ≤ 1024 * (ε / 4194304) ^ 2 * (1 + 2) / (2 * (9 / 10)) := by gcongr
    rw [e, add_le_add_iff_left]
    --> ⊢ t * (1 - x) ^ 2 * (x + 2) / (2 * x) ≤ ε ^ 2
    refine this.trans ?_
    --> ⊢ 1024 * (ε / 4194304) ^ 2 * (1 + 2) / (2 * (9 / 10)) ≤ ε ^ 2
    ring_nf; /-> ⊢ ε ^ 2 * (5 / 51539607552) ≤ ε ^ 2 -/ linarith [sq_nonneg ε]
  --> u : ℝ;  hu : |u| ≤ x / t
  · have : u / (x / t) ^ 3 - t ^ 3 * u = t ^ 2 * (1 - x) * (1 + x + x ^ 2) / x ^ 2 * (u / (x / t)) := by
      field_simp; /-> ⊢ u * (1 - x ^ 3) = u * (1 - x) * (1 + x + x ^ 2) -/ ring
    rw [this, abs_mul, abs_of_nonneg (by positivity), abs_div, abs_of_pos r0]
    --> ⊢ t ^ 2 * (1 - x) * (1 + x + x ^ 2) / x ^ 2 * (|u| / (x / t)) ≤ ε
    have := (div_le_one r0).2 hu
    --> this : |u| / (x / t) ≤ 1
    calc _ ≤ 1024 ^ 2 * (ε / 4194304) * (1 + 1 + 1 ^ 2) / (9 / 10) ^ 2 * 1 := by gcongr
      _ ≤ ε := by ring_nf; /-> ⊢ ε * (25 / 27) ≤ ε -/ linarith

namespace Fine
variable (F : Fine)

/-- Forces are checked to be below `slack / S`. -/
def slack : ℤ := 1000000000000000000000

def S3 : ℤ := F.S * F.S * F.S

def one (i j : ℕ) : ℤ :=
  ((F.Z i - F.Z j) * (F.Z i - F.Z j) + (F.X i - F.X j) * (F.X i - F.X j)) * (F.T i j * F.T i j)

def pull (W : ℕ → ℤ) (i j : ℕ) : ℤ := F.T i j * F.T i j * (F.T i j * (W i - W j))

def force (a : ℤ) (W : ℕ → ℤ) (i : ℕ) : ℤ :=
  a * W i * F.S3 - F.d * total (fun k => if k < i then F.pull W i k else if i < k then -F.pull W k i else 0) F.n

/-- The energy, times `2 d S⁵`. -/
def value : ℤ :=
  (F.a * total (fun i => F.Z i * F.Z i) F.n + F.b * total (fun i => F.X i * F.X i) F.n) * F.S3
    + F.d * total (fun i => total (fun j => F.T i j * (3 * (F.S3 * F.S) - F.one i j)) i) F.n

abbrev Roots : Prop := 0 < F.d ∧ slack ≤ F.S ∧ ∀ i < F.n, ∀ j < i,
  0 ≤ F.T i j ∧ F.T i j ≤ 1024 * F.S ∧ 0 ≤ F.S3 * F.S - F.one i j
    ∧ 4194304 * (F.S3 * F.S - F.one i j) ≤ slack * F.S3

abbrev Balanced (a : ℤ) (W : ℕ → ℤ) : Prop := ∀ i < F.n, ((F.force a W i).natAbs : ℤ) ≤ F.d * slack * F.S3

/-- `W` agrees with the rough coordinates `w / 10¹² - 1000` to within `10⁻¹⁰`. -/
abbrev Near (W : ℕ → ℤ) (w : ℕ → ℕ) : Prop :=
  ∀ i < F.n, ((W i * 1000000000000 - ((w i : ℤ) - 1000000000000000) * F.S).natAbs : ℤ) ≤ 100 * F.S

abbrev Between (C lo hi e : ℕ) : Prop :=
  (lo : ℤ) * (2 * F.d * (F.S3 * F.S * F.S)) ≤ (F.value - 2 * F.d * C * slack * slack * F.S3) * (Nat.pow 10 e : ℕ)
  ∧ (F.value + 2 * F.d * C * slack * slack * F.S3) * (Nat.pow 10 e : ℕ) < (hi : ℤ) * (2 * F.d * (F.S3 * F.S * F.S))

noncomputable def real (W : ℕ → ℤ) (i : ℕ) : ℝ := W i / F.S
noncomputable def eps : ℝ := slack / F.S
noncomputable def r (i j : ℕ) : ℝ := len (F.real F.Z) (F.real F.X) i j
noncomputable def t (i j : ℕ) : ℝ := F.T i j / F.S

variable {F}

lemma S_pos (H : F.Roots) : (0 : ℝ) < F.S := Int.cast_pos.2 (lt_of_lt_of_le (by decide) H.2.1)

lemma cast_one (H : F.Roots) (i j : ℕ) : (F.one i j : ℝ) = F.r i j ^ 2 * F.t i j ^ 2 * F.S ^ 4 := by
  have := S_pos H
  --> this : 0 < ↑F.S
  rw [r, len, Real.sq_sqrt (by positivity)]
  --> ⊢ ↑(F.one i j) = ((F.real F.Z i - F.real F.Z j) ^ 2 + (F.real F.X i - F.real F.X j) ^ 2) * F.t i j ^ 2 * ↑F.S ^ 4
  simp only [one, t, real]; push_cast; /-> ⊢ ((↑(F.Z i) - ↑(F.Z j)) * (↑(F.Z i) - ↑(F.Z j)) + (↑(F.X i) - ↑(F.X j)) * (↑(F.X i) - ↑(F.X j))) * (↑(F.T i j) * ↑(F.T i j)) = ((↑(F.Z i) / ↑F.S - ↑(F.Z j) / ↑F.S) ^ 2 + (↑(F.X i) / ↑F.S - ↑(F.X j) / ↑F.S) ^ 2) * (↑(F.T i j) / ↑F.S) ^ 2 * ↑F.S ^ 4 -/ field_simp

lemma pair (H : F.Roots) {i j : ℕ} (hi : i < F.n) (hj : j < i) :
    0 < F.r i j ∧ F.t i j * (3 - F.r i j ^ 2 * F.t i j ^ 2) / 2 ≤ 1 / F.r i j
      ∧ 1 / F.r i j ≤ F.t i j * (3 - F.r i j ^ 2 * F.t i j ^ 2) / 2 + F.eps ^ 2
      ∧ ∀ u, |u| ≤ F.r i j → |u / F.r i j ^ 3 - F.t i j ^ 3 * u| ≤ F.eps := by
  have hS := S_pos H
  --> hS : 0 < ↑F.S
  have h4 : (0 : ℝ) < F.S ^ 4 := by positivity
  obtain ⟨a1, a2, a3, a4⟩ := H.2.2 i hi j hj
  --> a1 : 0 ≤ F.T i j;  a2 : F.T i j ≤ 1024 * F.S;  a3 : 0 ≤ F.S3 * F.S - F.one i j
  --> a4 : 4194304 * (F.S3 * F.S - F.one i j) ≤ slack * F.S3
  have a5 := H.2.1
  --> a5 : slack ≤ F.S
  rw [← Int.cast_le (R := ℝ)] at a1 a2 a3 a4 a5
  --> a1 : ↑0 ≤ ↑(F.T i j);  a2 : ↑(F.T i j) ≤ ↑(1024 * F.S);  a3 : ↑0 ≤ ↑(F.S3 * F.S - F.one i j)
  --> a4 : ↑(4194304 * (F.S3 * F.S - F.one i j)) ≤ ↑(slack * F.S3);  a5 : ↑slack ≤ ↑F.S
  simp only [S3] at a3 a4
  --> a3 : ↑0 ≤ ↑(F.S * F.S * F.S * F.S - F.one i j)
  --> a4 : ↑(4194304 * (F.S * F.S * F.S * F.S - F.one i j)) ≤ ↑(slack * (F.S * F.S * F.S))
  push_cast [cast_one H] at a1 a2 a3 a4
  --> a1 : 0 ≤ ↑(F.T i j);  a2 : ↑(F.T i j) ≤ 1024 * ↑F.S
  --> a3 : 0 ≤ ↑F.S * ↑F.S * ↑F.S * ↑F.S - F.r i j ^ 2 * F.t i j ^ 2 * ↑F.S ^ 4
  --> a4 : 4194304 * (↑F.S * ↑F.S * ↑F.S * ↑F.S - F.r i j ^ 2 * F.t i j ^ 2 * ↑F.S ^ 4) ≤ ↑slack * (↑F.S * ↑F.S * ↑F.S)
  refine inverse_root (Real.sqrt_nonneg _) (div_nonneg a1 hS.le) ((div_le_iff₀ hS).2 a2)
    (le_of_mul_le_mul_right (by linarith) h4) (le_of_mul_le_mul_right ?_ h4) ((div_le_one hS).2 a5)
  --> ⊢ (1 - F.r i j ^ 2 * F.t i j ^ 2) * ↑F.S ^ 4 ≤ F.eps / 4194304 * ↑F.S ^ 4
  have : F.eps * F.S ^ 4 = slack * F.S ^ 3 := by unfold eps; /-> ⊢ ↑slack / ↑F.S * ↑F.S ^ 4 = ↑slack * ↑F.S ^ 3 -/ field_simp
  linarith

lemma grad_le (H : F.Roots) {a : ℤ} {W : ℕ → ℤ} (hB : F.Balanced a W)
    (hW : ∀ i j, |F.real W i - F.real W j| ≤ F.r i j) {i : ℕ} (hi : i < F.n) :
    grad F.n (a / F.d) (F.real F.Z) (F.real F.X) (F.real W) i ^ 2 ≤ ((F.n + 1) * F.eps) ^ 2 := by
  have hS := S_pos H
  --> hS : 0 < ↑F.S
  have hd : (0 : ℝ) < F.d := Int.cast_pos.2 H.1
  have hε : 0 ≤ F.eps := div_nonneg (by norm_num [slack]) hS.le
  have p : ∀ i j, (F.pull W i j : ℝ) = F.S ^ 4 * (F.t i j ^ 3 * (F.real W i - F.real W j)) := by
    intro i j; simp only [pull, t, real]; push_cast; /-> hi : i✝ < F.n;  j : ℕ  ⊢ ↑(F.T i j) * ↑(F.T i j) * (↑(F.T i j) * (↑(W i) - ↑(W j))) = ↑F.S ^ 4 * ((↑(F.T i j) / ↑F.S) ^ 3 * (↑(W i) / ↑F.S - ↑(W j) / ↑F.S)) -/ field_simp
  have e : (F.force a W i : ℝ) = a * W i * F.S3
      - F.d * (F.S ^ 4 * lin F.n (fun i j => F.t i j ^ 3 * (F.real W i - F.real W j)) i) := by
    rw [lin, mul_sum, force]; push_cast [cast_total, p]
    --> ⊢ (↑a * ↑(W i) * ↑F.S3 - ↑F.d * ∑ x ∈ range F.n, if x < i then ↑F.S ^ 4 * (F.t i x ^ 3 * (F.real W i - F.real W x)) else if i < x then -(↑F.S ^ 4 * (F.t x i ^ 3 * (F.real W x - F.real W i))) else 0) = ↑a * ↑(W i) * ↑F.S3 - ↑F.d * ∑ i_1 ∈ range F.n, ↑F.S ^ 4 * if i_1 < i then F.t i i_1 ^ 3 * (F.real W i - F.real W i_1) else if i < i_1 then -(F.t i_1 i ^ 3 * (F.real W i_1 - F.real W i)) else 0
    simp only [mul_ite, mul_neg, mul_zero]
  have b2 : |lin F.n (fun i j => (F.real W i - F.real W j) / F.r i j ^ 3) i
      - lin F.n (fun i j => F.t i j ^ 3 * (F.real W i - F.real W j)) i| ≤ F.n * F.eps := by
    rw [lin, lin, ← sum_sub_distrib]
    --> ⊢ |∑ x ∈ range F.n, ((if x < i then (F.real W i - F.real W x) / F.r i x ^ 3 else if i < x then -((F.real W x - F.real W i) / F.r x i ^ 3) else 0) - if x < i then F.t i x ^ 3 * (F.real W i - F.real W x) else if i < x then -(F.t x i ^ 3 * (F.real W x - F.real W i)) else 0)| ≤ ↑F.n * F.eps
    refine (abs_sum_le_sum_abs _ _).trans ((sum_le_card_nsmul _ _ F.eps fun k hk => ?_).trans (by simp))
    --> k : ℕ;  hk : k ∈ range F.n
    --> ⊢ |(if k < i then (F.real W i - F.real W k) / F.r i k ^ 3 else if i < k then -((F.real W k - F.real W i) / F.r k i ^ 3) else 0) - if k < i then F.t i k ^ 3 * (F.real W i - F.real W k) else if i < k then -(F.t k i ^ 3 * (F.real W k - F.real W i)) else 0| ≤ F.eps
    split_ifs with h1 h2
    --> h1 : k < i
    --> ⊢ |(F.real W i - F.real W k) / F.r i k ^ 3 - F.t i k ^ 3 * (F.real W i - F.real W k)| ≤ F.eps
    · exact (pair H hi h1).2.2.2 _ (hW _ _)
    --> h1 : ¬k < i;  h2 : i < k
    --> ⊢ |-((F.real W k - F.real W i) / F.r k i ^ 3) - -(F.t k i ^ 3 * (F.real W k - F.real W i))| ≤ F.eps
    · rw [neg_sub_neg, abs_sub_comm]; /-> ⊢ |(F.real W k - F.real W i) / F.r k i ^ 3 - F.t k i ^ 3 * (F.real W k - F.real W i)| ≤ F.eps -/ exact (pair H (mem_range.1 hk) h2).2.2.2 _ (hW _ _)
    --> h1 : ¬k < i;  h2 : ¬i < k  ⊢ |0 - 0| ≤ F.eps
    · simpa using hε
  generalize lin F.n (fun i j => F.t i j ^ 3 * (F.real W i - F.real W j)) i = L at *
  --> L : ℝ;  e : ↑(F.force a W i) = ↑a * ↑(W i) * ↑F.S3 - ↑F.d * (↑F.S ^ 4 * L)
  --> b2 : |lin F.n (fun i j => (F.real W i - F.real W j) / F.r i j ^ 3) i - L| ≤ ↑F.n * F.eps
  have b1 : |a / F.d * F.real W i - L| ≤ F.eps := by
    have := hB i hi
    --> this : ↑(F.force a W i).natAbs ≤ F.d * slack * F.S3
    rw [Int.natCast_natAbs, ← Int.cast_le (R := ℝ)] at this
    --> this : ↑|F.force a W i| ≤ ↑(F.d * slack * F.S3)
    have q : (0 : ℝ) < F.d * F.S ^ 4 := by positivity
    rw [show a / F.d * F.real W i - L = F.force a W i / (F.d * F.S ^ 4) by
      rw [e, S3, real]; push_cast; field_simp, abs_div, abs_of_pos q, div_le_iff₀ q]
    --> ⊢ |↑(F.force a W i)| ≤ F.eps * (↑F.d * ↑F.S ^ 4)
    push_cast [S3] at this
    --> this : |↑(F.force a W i)| ≤ ↑F.d * ↑slack * (↑F.S * ↑F.S * ↑F.S)
    exact this.trans (le_of_eq (by unfold eps; /-> ⊢ ↑F.d * ↑slack * (↑F.S * ↑F.S * ↑F.S) = ↑slack / ↑F.S * (↑F.d * ↑F.S ^ 4) -/ field_simp))
  rw [abs_le] at b1 b2
  --> b2 : -(↑F.n * F.eps) ≤ … ∧ lin F.n (fun i j => (F.real W i - F.real W j) / F.r i j ^ 3) i - L ≤ ↑F.n * F.eps
  --> b1 : -F.eps ≤ ↑a / ↑F.d * F.real W i - L ∧ ↑a / ↑F.d * F.real W i - L ≤ F.eps
  unfold r at b2
  --> b2 : -(↑F.n * F.eps) ≤ lin F.n (fun i j => (F.real W i - F.real W j) / len (F.real F.Z) (F.real F.X) i j ^ 3) i - L ∧ lin F.n (fun i j => (F.real W i - F.real W j) / len (F.real F.Z) (F.real F.X) i j ^ 3) i - L ≤ ↑F.n * F.eps
  unfold grad
  --> ⊢ (↑a / ↑F.d * F.real W i - lin F.n (fun i j => (F.real W i - F.real W j) / len (F.real F.Z) (F.real F.X) i j ^ 3) i) ^ 2 ≤ ((↑F.n + 1) * F.eps) ^ 2
  exact sq_le_sq' (by linarith) (by linarith)

lemma near (H : F.Roots) {W : ℕ → ℤ} {w : ℕ → ℕ} (h : F.Near W w) {i : ℕ} (hi : i < F.n) :
    |F.real W i - (w i / 1000000000000 - 1000)| ≤ 0.0000000004 / 4 := by
  have hS := S_pos H
  --> hS : 0 < ↑F.S
  have := h i hi
  --> this : ↑(W i * 1000000000000 - (↑(w i) - 1000000000000000) * F.S).natAbs ≤ 100 * F.S
  rw [Int.natCast_natAbs, ← Int.cast_le (R := ℝ)] at this
  --> this : ↑|W i * 1000000000000 - (↑(w i) - 1000000000000000) * F.S| ≤ ↑(100 * F.S)
  push_cast at this
  --> this : |↑(W i) * 1000000000000 - (↑(w i) - 1000000000000000) * ↑F.S| ≤ 100 * ↑F.S
  rw [show (W i : ℝ) = F.real W i * F.S by unfold real; field_simp] at this
  --> this : |F.real W i * ↑F.S * 1000000000000 - (↑(w i) - 1000000000000000) * ↑F.S| ≤ 100 * ↑F.S
  rw [abs_le] at this ⊢
  --> this : -(100 * ↑F.S) ≤ … ∧ F.real W i * ↑F.S * 1000000000000 - (↑(w i) - 1000000000000000) * ↑F.S ≤ 100 * ↑F.S
  --> ⊢ -(4e-10 / 4) ≤ … ∧ F.real W i - (↑(w i) / 1000000000000 - 1000) ≤ 4e-10 / 4
  constructor <;> refine le_of_mul_le_mul_right ?_ hS <;> linarith

theorem bounds (H : F.Roots) (hZ : F.Balanced F.a F.Z) (hX : F.Balanced F.b F.X) {C lo hi e : ℕ}
    (hB : F.Between C lo hi e) {a b μ : ℝ} (c : ℝ) (ha : a = F.a / F.d) (hb : b = F.b / F.d) (hμ : 0 < μ)
    (hC : (F.n : ℝ) ^ 2 ≤ C ∧ 2 * F.n * (F.n + 1) ^ 2 / (4 * μ) ≤ C) :
    Apart F.n (F.real F.Z) (F.real F.X) (fun _ => 0)
      ∧ lo / 10 ^ e ≤ floorAt F.n a b c μ (F.real F.Z) (F.real F.X)
      ∧ En F.n a b c (F.real F.Z) (F.real F.X) (fun _ => 0) < hi / 10 ^ e := by
  have hS := S_pos H
  --> hS : 0 < ↑F.S
  have hd : (0 : ℝ) < F.d := Int.cast_pos.2 H.1
  have hr : ∀ i j, √(dsq (F.real F.Z) (F.real F.X) (fun _ => 0) i j) = F.r i j := by
    intro i j; /-> i j : ℕ -/ simp [dsq, r, len]
  --> hr : ∀ (i j : ℕ), √(dsq (F.real F.Z) (F.real F.X) (fun x => 0) i j) = F.r i j
  have p1 := PS_le (n := F.n) fun i hi j hj => (pair H hi hj).2.1
  --> p1 : (PS F.n fun i j => F.t i j * (3 - F.r i j ^ 2 * F.t i j ^ 2) / 2) ≤ PS F.n fun i j => 1 / F.r i j
  have p2 := PS_le (n := F.n) fun i hi j hj => (pair H hi hj).2.2.1
  --> p2 : (PS F.n fun i j => 1 / F.r i j) ≤ PS F.n fun i j => F.t i j * (3 - F.r i j ^ 2 * F.t i j ^ 2) / 2 + F.eps ^ 2
  rw [PS_add] at p2
  --> p2 : (PS F.n fun i j => 1 / F.r i j) ≤ (PS F.n fun i j => …) + PS F.n fun i j => F.eps ^ 2
  have p3 : PS F.n (fun _ _ => F.eps ^ 2) ≤ F.n ^ 2 * F.eps ^ 2 :=
    calc _ ≤ ∑ i ∈ range F.n, ∑ j ∈ range F.n, F.eps ^ 2 := sum_le_sum fun i hi =>
          sum_le_sum_of_subset_of_nonneg (range_mono (mem_range.1 hi).le) fun _ _ _ => sq_nonneg _
      _ = _ := by simp; /-> ⊢ ↑F.n * (↑F.n * F.eps ^ 2) = ↑F.n ^ 2 * F.eps ^ 2 -/ ring
  --> p3 : (PS F.n fun x x_1 => F.eps ^ 2) ≤ ↑F.n ^ 2 * F.eps ^ 2
  have g : ∀ a W, F.Balanced a W → (∀ i j, |F.real W i - F.real W j| ≤ F.r i j) →
      ∑ i ∈ range F.n, grad F.n (a / F.d) (F.real F.Z) (F.real F.X) (F.real W) i ^ 2 / (4 * μ)
        ≤ 2 * F.n * (F.n + 1) ^ 2 / (4 * μ) * F.eps ^ 2 / 2 := fun a W h1 h2 =>
    calc _ ≤ ∑ i ∈ range F.n, ((F.n + 1) * F.eps) ^ 2 / (4 * μ) := sum_le_sum fun i hi =>
          div_le_div_of_nonneg_right (grad_le H h1 h2 (mem_range.1 hi)) (by positivity)
      _ = _ := by simp; /-> ⊢ ↑F.n * (((↑F.n + 1) * F.eps) ^ 2 / (4 * μ)) = 2 * ↑F.n * (↑F.n + 1) ^ 2 / (4 * μ) * F.eps ^ 2 / 2 -/ ring
  have g1 := g _ _ hZ fun i j => Real.abs_le_sqrt (le_add_of_nonneg_right (sq_nonneg _))
  --> g1 : ∑ i ∈ range F.n, grad F.n (↑F.a / ↑F.d) (F.real F.Z) (F.real F.X) (F.real F.Z) i ^ 2 / (4 * μ) ≤ 2 * ↑F.n * (↑F.n + 1) ^ 2 / (4 * μ) * F.eps ^ 2 / 2
  have g2 := g _ _ hX fun i j => Real.abs_le_sqrt (le_add_of_nonneg_left (sq_nonneg _))
  --> g2 : ∑ i ∈ range F.n, grad F.n (↑F.b / ↑F.d) (F.real F.Z) (F.real F.X) (F.real F.X) i ^ 2 / (4 * μ) ≤ 2 * ↑F.n * (↑F.n + 1) ^ 2 / (4 * μ) * F.eps ^ 2 / 2
  rw [← ha] at g1; rw [← hb] at g2
  --> g1 : ∑ i ∈ range F.n, grad F.n a (F.real F.Z) (F.real F.X) (F.real F.Z) i ^ 2 / (4 * μ) ≤ …
  --> g2 : ∑ i ∈ range F.n, grad F.n b (F.real F.Z) (F.real F.X) (F.real F.X) i ^ 2 / (4 * μ) ≤ …
  have c1 := mul_le_mul_of_nonneg_right hC.1 (sq_nonneg F.eps)
  --> c1 : ↑F.n ^ 2 * F.eps ^ 2 ≤ ↑C * F.eps ^ 2
  have c2 := mul_le_mul_of_nonneg_right hC.2 (sq_nonneg F.eps)
  --> c2 : 2 * ↑F.n * (↑F.n + 1) ^ 2 / (4 * μ) * F.eps ^ 2 ≤ ↑C * F.eps ^ 2
  have v1 : ∀ W : ℕ → ℤ, (total (fun i => W i * W i) F.n : ℝ) = F.S ^ 2 * ∑ i ∈ range F.n, F.real W i ^ 2 := by
    intro W; rw [cast_total, mul_sum]
    --> W : ℕ → ℤ  ⊢ ∑ i ∈ range F.n, ↑(W i * W i) = ∑ i ∈ range F.n, ↑F.S ^ 2 * F.real W i ^ 2
    exact sum_congr rfl fun i _ => by unfold real; push_cast; /-> i : ℕ;  x✝ : i ∈ range F.n  ⊢ ↑(W i) * ↑(W i) = ↑F.S ^ 2 * (↑(W i) / ↑F.S) ^ 2 -/ field_simp
  have v2 : (total (fun i => total (fun j => F.T i j * (3 * (F.S3 * F.S) - F.one i j)) i) F.n : ℝ)
      = 2 * F.S ^ 5 * PS F.n fun i j => F.t i j * (3 - F.r i j ^ 2 * F.t i j ^ 2) / 2 := by
    simp only [cast_total, PS, mul_sum]
    --> ⊢ ∑ x ∈ range F.n, ∑ i ∈ range x, ↑(F.T x i * (3 * (F.S3 * F.S) - F.one x i)) = ∑ x ∈ range F.n, ∑ i ∈ range x, 2 * ↑F.S ^ 5 * (F.t x i * (3 - F.r x i ^ 2 * F.t x i ^ 2) / 2)
    exact sum_congr rfl fun i _ => sum_congr rfl fun j _ => by push_cast [cast_one H, S3, t]; /-> i : ℕ;  x✝¹ : i ∈ range F.n;  j : ℕ;  x✝ : j ∈ range i  ⊢ ↑(F.T i j) * (3 * (↑F.S * ↑F.S * ↑F.S * ↑F.S) - F.r i j ^ 2 * (↑(F.T i j) / ↑F.S) ^ 2 * ↑F.S ^ 4) = 2 * ↑F.S ^ 5 * (↑(F.T i j) / ↑F.S * (3 - F.r i j ^ 2 * (↑(F.T i j) / ↑F.S) ^ 2) / 2) -/ field_simp
  generalize PS F.n (fun i j => F.t i j * (3 - F.r i j ^ 2 * F.t i j ^ 2) / 2) = P at *
  --> P : ℝ;  p1 : P ≤ PS F.n fun i j => 1 / F.r i j
  --> p2 : (PS F.n fun i j => 1 / F.r i j) ≤ P + PS F.n fun i j => F.eps ^ 2
  --> v2 : ↑(total (fun i => total (fun j => F.T i j * (3 * (F.S3 * F.S) - F.one i j)) i) F.n) = 2 * ↑F.S ^ 5 * P
  obtain ⟨E, hE⟩ : ∃ E, E = a / 2 * ∑ i ∈ range F.n, F.real F.Z i ^ 2
    + b / 2 * ∑ i ∈ range F.n, F.real F.X i ^ 2 + P := ⟨_, rfl⟩
  have q : (0 : ℝ) < 2 * F.d * (F.S3 * F.S * F.S) := by push_cast [S3]; /-> ⊢ 0 < 2 * ↑F.d * (↑F.S * ↑F.S * ↑F.S * ↑F.S * ↑F.S) -/ positivity
  have v3 : (F.value : ℝ) = E * (2 * F.d * (F.S3 * F.S * F.S)) := by
    rw [value]; push_cast; rw [v1, v1, v2, hE, ha, hb]; push_cast [S3]; /-> ⊢ (↑F.a * (↑F.S ^ 2 * ∑ i ∈ range F.n, F.real F.Z i ^ 2) + ↑F.b * (↑F.S ^ 2 * ∑ i ∈ range F.n, F.real F.X i ^ 2)) * (↑F.S * ↑F.S * ↑F.S) + ↑F.d * (2 * ↑F.S ^ 5 * P) = (↑F.a / ↑F.d / 2 * ∑ i ∈ range F.n, F.real F.Z i ^ 2 + ↑F.b / ↑F.d / 2 * ∑ i ∈ range F.n, F.real F.X i ^ 2 + P) * (2 * ↑F.d * (↑F.S * ↑F.S * ↑F.S * ↑F.S * ↑F.S)) -/ field_simp
  have v4 : (2 * F.d * C * slack * slack * F.S3 : ℝ) = C * F.eps ^ 2 * (2 * F.d * (F.S3 * F.S * F.S)) := by
    unfold eps; /-> ⊢ 2 * ↑F.d * ↑C * ↑slack * ↑slack * ↑F.S3 = ↑C * (↑slack / ↑F.S) ^ 2 * (2 * ↑F.d * (↑F.S3 * ↑F.S * ↑F.S)) -/ field_simp
  obtain ⟨b1, b2⟩ := hB
  --> b1 : ↑lo * (2 * F.d * (F.S3 * F.S * F.S)) ≤ (F.value - 2 * F.d * ↑C * slack * slack * F.S3) * ↑(Nat.pow 10 e)
  --> b2 : (F.value + 2 * F.d * ↑C * slack * slack * F.S3) * ↑(Nat.pow 10 e) < ↑hi * (2 * F.d * (F.S3 * F.S * F.S))
  rw [← Int.cast_le (R := ℝ)] at b1
  --> b1 : ↑(↑lo * (2 * F.d * (F.S3 * F.S * F.S))) ≤ ↑((F.value - 2 * F.d * ↑C * slack * slack * F.S3) * ↑(Nat.pow 10 e))
  rw [← Int.cast_lt (R := ℝ)] at b2
  --> b2 : ↑((F.value + 2 * F.d * ↑C * slack * slack * F.S3) * ↑(Nat.pow 10 e)) < ↑(↑hi * (2 * F.d * (F.S3 * F.S * F.S)))
  push_cast [Nat.pow_eq] at b1 b2
  --> b1 : ↑lo * (2 * ↑F.d * (↑F.S3 * ↑F.S * ↑F.S)) ≤ (↑F.value - 2 * ↑F.d * ↑C * ↑slack * ↑slack * ↑F.S3) * 10 ^ e
  --> b2 : (↑F.value + 2 * ↑F.d * ↑C * ↑slack * ↑slack * ↑F.S3) * 10 ^ e < ↑hi * (2 * ↑F.d * (↑F.S3 * ↑F.S * ↑F.S))
  rw [v3, v4] at b1 b2
  --> b1 : … ≤ (E * (2 * ↑F.d * (↑F.S3 * ↑F.S * ↑F.S)) - ↑C * F.eps ^ 2 * (2 * ↑F.d * (↑F.S3 * ↑F.S * ↑F.S))) * 10 ^ e
  --> b2 : (E * (2 * ↑F.d * (↑F.S3 * ↑F.S * ↑F.S)) + ↑C * F.eps ^ 2 * (2 * ↑F.d * (↑F.S3 * ↑F.S * ↑F.S))) * 10 ^ e < …
  have b3 : lo / 10 ^ e ≤ E - C * F.eps ^ 2 := by
    rw [div_le_iff₀ (by positivity)]; /-> ⊢ ↑lo ≤ (E - ↑C * F.eps ^ 2) * 10 ^ e -/ exact le_of_mul_le_mul_right (by linarith) q
  have b4 : E + C * F.eps ^ 2 < hi / 10 ^ e := by
    rw [lt_div_iff₀ (by positivity)]; /-> ⊢ (E + ↑C * F.eps ^ 2) * 10 ^ e < ↑hi -/ exact lt_of_mul_lt_mul_right (by linarith) q.le
  refine ⟨fun i hi j hj => by rw [← Real.sqrt_pos, hr]; exact (pair H hi hj).1, ?_⟩
  --> ⊢ ↑lo / 10 ^ e ≤ floorAt F.n a b c μ (F.real F.Z) (F.real F.X) ∧ (En F.n a b c (F.real F.Z) (F.real F.X) fun x => 0) < ↑hi / 10 ^ e
  simp only [floorAt, En, hr, zero_pow two_ne_zero, sum_const_zero, mul_zero]
  constructor <;> linarith

end Fine

theorem Axes.not_claim {p q s : Fin 3} {a b c B : ℝ} (h : Axes p q s a b c) {z x y : ℕ → ℝ}
    (hd : Apart ions z x y) (hB : En ions a b c z x y < B) : ¬Claim B := by
  intro hc
  --> hc : Claim B  ⊢ False
  let r : ℕ → Space := fun i => WithLp.toLp 2 fun k => if k = p then z i else if k = q then x i else y i
  have e : ∀ i, r i p = z i ∧ r i q = x i ∧ r i s = y i := fun i => by simp [r, h.ne]
  have := hc (fun i => r i) (Function.Injective.of_lt_imp_ne fun j i hj he => by
    --> j i : Fin ions;  hj : j < i;  he : r ↑j = r ↑i
    have := hd i i.2 j hj
    --> this : 0 < dsq z x y ↑i ↑j
    simp [dsq, ← (e _).1, ← (e _).2.1, ← (e _).2.2, he] at this)
  --> this : B ≤ _root_.energy fun i => r ↑i
  rw [h.energy] at this
  --> this : B ≤ En ions a b c (fun i => (r i).ofLp p) (fun i => (r i).ofLp q) fun i => (r i).ofLp s
  simp only [e] at this
  --> this : B ≤ En ions a b c (fun i => z i) (fun i => x i) fun i => y i
  exact this.not_gt hB

lemma decimal (m e : ℕ) : (OfScientific.ofScientific m true e : ℝ) = m / 10 ^ e := …  -- left out, as it's much like another proof

end Ion

/-! ## Newton's method, run while this file compiles

It only proposes the integers of a `Fine`, as ordinary definitions. Nothing is assumed about them:
the kernel checks all that the proof uses. They are computed here because they are too long to write out. -/
namespace Ion.Newton
open Lean

/-- The inverse square root, in fixed point with `p` bits. -/
def rsqrt : Nat → Int → Nat → Int
  | 0, _, _ => 0
  | fuel + 1, s, p =>
    if p ≤ 400 then Nat.sqrt ((1 <<< (3 * p)) / s.toNat) else
      let h := p / 2 + 64
      let t := rsqrt fuel (s >>> (p - h)) h
      let e : Int := Int.ofNat (1 <<< p) - (s * (t * t)) >>> (2 * h)
      t * Int.ofNat (1 <<< (p - h)) + (t * e) >>> (h + 1)

def inverse (n p : Nat) (x : Array Int) (i j : Nat) : Int :=
  let u := x[i]! - x[j]!
  let v := x[n + i]! - x[n + j]!
  rsqrt 64 ((u * u + v * v) >>> p) p

def step (n : Nat) (a b d : Int) (p : Nat) (x : Array Int) : Array Int := Id.run do
  let m := 2 * n
  let h := p / 2 + 32
  let mut g : Array Int := Array.ofFn (n := m) fun i => (if i.1 < n then a else b) * x[i.1]! / d
  let mut H : Array Int := Array.ofFn (n := m * m) fun k =>
    if k.1 / m = k.1 % m then (if k.1 / m < n then a else b) * Int.ofNat (1 <<< h) / d else 0
  for i in [0:n] do
    for j in [0:i] do
      let t := inverse n p x i j
      let t2 := (t * t) >>> p
      let t3 := (t2 * t) >>> p
      for r in [0, n] do
        let f := (t3 * (x[r + i]! - x[r + j]!)) >>> p
        g := (g.modify (r + i) (· - f)).modify (r + j) (· + f)
        let f2 := ((f >>> (p - h)) * (t2 >>> (p - h))) >>> h
        for s in [0, n] do
          let k := (3 * f2 * ((x[s + i]! - x[s + j]!) >>> (p - h))) >>> h - if r = s then t3 >>> (p - h) else 0
          H := (H.modify ((r + i) * m + s + i) (· + k)).modify ((r + j) * m + s + j) (· + k)
          H := (H.modify ((r + i) * m + s + j) (· - k)).modify ((r + j) * m + s + i) (· - k)
  for j in [0:m] do
    for i in [j + 1:m] do
      let f := H[j * m + i]! * Int.ofNat (1 <<< h) / H[j * m + j]!
      g := g.set! i (g[i]! - (f * g[j]!) >>> h)
      for k in [i:m] do
        H := H.set! (i * m + k) (H[i * m + k]! - (f * H[j * m + k]!) >>> h)
  for r in [0:m] do
    let j := m - 1 - r
    let mut s := g[j]! * Int.ofNat (1 <<< h)
    for k in [j + 1:m] do
      s := s - H[j * m + k]! * g[k]!
    g := g.set! j (s / H[j * m + j]!)
  return Array.zipWith (· - ·) x g

def refine (n : Nat) (a b d : Int) (start : Array Int) : Nat → Nat → Array Int
  | 0, _ => start
  | fuel + 1, p =>
    if p ≤ 400 then (step n a b d p)^[7] (start.map (· * Int.ofNat (1 <<< p) / 1000000000000)) else
      let h := p / 2 + 64
      step n a b d p ((refine n a b d start fuel h).map (· * Int.ofNat (1 <<< (p - h))))

/-- A long number as an expression in short literals. -/
def pieces : Nat → Nat → Expr
  | 0, x => mkRawNatLit x
  | k + 1, x =>
    let w := 8192 <<< k
    if x.log2 < w then pieces k x else
      let top := x >>> w
      mkApp2 (mkConst ``Nat.add)
        (mkApp2 (mkConst ``Nat.mul) (pieces k top) (mkApp2 (mkConst ``Nat.pow) (mkRawNatLit 2) (mkRawNatLit w)))
        (pieces k (x - top <<< w))

def define (name : Name) (xs : Array Int) : Meta.MetaM Unit := do
  let add (name : Name) (type value : Expr) : Meta.MetaM Unit :=
    addDecl (.defnDecl { name, levelParams := [], type, value, hints := .regular 1, safety := .safe })
  let items ← xs.mapIdxM fun i x => do
    let item := name.appendIndexAfter i
    add item (mkConst ``Int) (if 0 ≤ x then mkApp (mkConst ``Int.ofNat) (pieces 12 x.natAbs)
      else mkApp (mkConst ``Int.negSucc) (pieces 12 (x.natAbs - 1)))
    return mkConst item
  add name (mkApp (mkConst ``List [.zero]) (mkConst ``Int)) (← Meta.mkListLit (mkConst ``Int) items.toList)

/-- Defines `Ion.axial`, `Ion.transverse` and `Ion.row_0`, `Ion.row_1`, ... as lists of integers. -/
def run (n : Nat) (a b d : Int) (p : Nat) (start : Array Int) : Meta.MetaM Unit := do
  let x := refine n a b d start 64 p
  define `Ion.axial (x.extract 0 n)
  define `Ion.transverse (x.extract n (2 * n))
  for i in [0:n] do
    define (Name.appendIndexAfter `Ion.row i) (Array.ofFn (n := i) fun j => inverse n p x i j - 16777216)

end Ion.Newton

/-! ## This trap -/

open Numerics in
lemma Ion.axes : Ion.Axes 2 0 1 wa wb wc :=
  ⟨by decide, fun r => by simp only [trap, frequencyX, frequencyY, wa, wb, wc]; /-> ⊢ ((3.5 * r.ofLp 0) ^ 2 + (4 * r.ofLp 1) ^ 2 + r.ofLp 2 ^ 2) / 2 = 1 ^ 2 / 2 * r.ofLp 2 ^ 2 + 3.5 ^ 2 / 2 * r.ofLp 0 ^ 2 + 4 ^ 2 / 2 * r.ofLp 1 ^ 2 -/ norm_num <;> ring⟩

open Numerics in
lemma Ion.softest : 0 < wa ∧ 0 < wb ∧ wb ≤ wc := by norm_num [wa, wb, wc]

open Numerics in
/-- An arrangement below the target lies in a cell that is neither split nor certified. -/
theorem Ion.search (h : Facts) {z x y : ℕ → ℝ} (hd : Ion.Apart n z x y) (ho : Ion.Ordered n z)
    (hE : Ion.En n wa wb wc z x y < target) :
    ∃ m < nodes, 2 ≤ kind m ∧ kind m ≤ 2 ∧ Ion.Inside n (U m) z := by
  obtain ⟨hR, h0, hT, hL, hK, -⟩ := h
  --> hR : 0 < reach ∧ target < wa * reach ^ 2 / 4;  h0 : 0 < nodes
  --> hT : ∀ m < nodes, kind m ≠ 0 ∨ parent (link m) = m ∧ m ≤ 2 * link m ∧ 2 * link m + 2 < nodes ∧ upper (link m) < n ∧ lower (link m) < n
  --> hK : ∀ m < nodes, kind m ≤ 2
  obtain ⟨ha, hb, hc⟩ := Ion.softest
  --> ha : 0 < wa;  hb : 0 < wb;  hc : wb ≤ wc
  by_contra! hno
  --> hno : ∀ m < nodes, 2 ≤ kind m → kind m ≤ 2 → ¬Inside n (U m) z  ⊢ False
  refine Ion.cover (z := z) U kind link parent upper lower cut
    (fun m i j hm => by rw [U]; exact if_neg hm) hT (fun m hm hk hz => ?_) 0 h0 ?_
  --> m : ℕ;  hm : m < nodes;  hk : kind m ≠ 0;  hz : Inside n (U m) z
  · rcases hL m hm with h1 | ⟨h1, h2, h3⟩
    --> h1 : kind m ≠ 1
    · exact hno m hm (by omega) (hK m hm) hz
    --> h1 : ∀ i < n, ∀ j < i, 0 < rho m i j ∧ 0 < touch m i j ∧ 0 ≤ extra m i j
    --> h2 : psd n fun p q => (if p = q then wb / 2 + ∑ k ∈ Finset.range n, across m p k else 0) - across m p q
    --> h3 : psd (n + 1) fun p q => if p < n then if q < n then (if p = q then wa / 2 + ∑ k ∈ Finset.range n, along m p k else 0) - along m p q else ∑ k ∈ Finset.range n, if k < p then Numerics.slope m p k else if p < k then -Numerics.slope m k p else 0 else if q < n then 0 else ∑ i ∈ Finset.range n, ∑ j ∈ Finset.range i, Numerics.constant (-U m j i) (U m i j) (rho m i j) (touch m i j) (extra m i j) - target
    · exact hE.not_ge (Ion.leaf_bound hc (U m) (rho m) (touch m) (extra m) h1 h2 h3 hd hz)
  --> ⊢ Inside n (U 0) z
  · intro i hi j hj
    --> i : ℕ;  hi : i < n;  j : ℕ;  hj : j < n  ⊢ z i - z j ≤ U 0 i j
    rw [U, if_pos rfl]
    --> ⊢ z i - z j ≤ if i ≤ j then 0 else reach
    exact Ion.far_bound ha hb (hb.trans_le hc) hR.1 hR.2 ho hE i hi j hj

set_option maxHeartbeats 0

run_meta Ion.Newton.run 10 4 49 4 1659479 #[-2728110946489, -1925125551023, -1257159078714, -723059637853, -249957959483, 249957959483, 7230… (a table of numbers)

noncomputable def Ion.fine : Ion.Fine :=
  { n := 10, S := Int.ofNat (Nat.pow 2 1659479), a := 4, b := 49, d := 4,
    Z := fun i => Ion.axial.getD i 0, X := fun i => Ion.transverse.getD i 0,
    T := fun i j => (List.getD [Ion.row_0, Ion.row_1, Ion.row_2, Ion.row_3, Ion.row_4, Ion.row_5, Ion.row_6, Ion.row_7, Ion.row_8, Ion.row_9] i []).getD j 0 }

open Ion in
theorem Ion.checked : fine.Roots ∧ fine.Balanced fine.a fine.Z ∧ fine.Balanced fine.b fine.X
    ∧ fine.Near fine.Z Numerics.zint ∧ fine.Near fine.X Numerics.xint :=
  ⟨by decide +kernel, by decide +kernel, by decide +kernel, by decide +kernel, by decide +kernel⟩

open Ion Numerics in
theorem Ion.floor (h : Facts) :
    Lower n wa wb wc (min target (floorAt n wa wb wc mu (fine.real fine.Z) (fine.real fine.X))) := by
  intro z x y hd ho
  --> z x y : ℕ → ℝ;  hd : Apart n z x y;  ho : Ordered n z
  --> ⊢ min target (floorAt n wa wb wc mu (fine.real fine.Z) (fine.real fine.X)) ≤ En n wa wb wc z x y
  rcases le_or_gt target (En n wa wb wc z x y) with hE | hE
  --> hE : target ≤ En n wa wb wc z x y
  · exact min_le_of_left_le hE
  --> hE : En n wa wb wc z x y < target
  obtain ⟨m, hm, h1, h2, hz⟩ := search h hd ho hE
  --> m : ℕ;  hm : m < nodes;  h1 : 2 ≤ kind m;  h2 : kind m ≤ 2;  hz : Inside n (U m) z
  obtain ⟨-, -, -, -, -, hR, hC, -⟩ := h
  --> hC : ∀ m < nodes, kind m ≠ 2 ∨ ∑ i ∈ Finset.range n, ∑ j ∈ Finset.range i, (Numerics.half (Numerics.dist i j - tol) + Numerics.pin i j) * (max (U m i j - (Z i - Z j)) (U m j i + (Z i - Z j)) + tol) ^ 2 < eps
  have hR : Rigid n wa wb wc tol radius share mu nu lam eps 5 4 Z X := hR
  exact min_le_of_right_le (local_bound hR (U := U m) ((hC m hm).resolve_left (by omega))
    (fun i hi => ⟨Fine.near checked.1 checked.2.2.2.1 hi, Fine.near checked.1 checked.2.2.2.2 hi⟩) hd hz)

open Ion Numerics in
theorem Ion.enclose (lo hi e : ℕ) (hB : fine.Between 13310000000 lo hi e)
    (hT : lo * Nat.pow 10 13 ≤ 460649346069940 * Nat.pow 10 e) (h : Facts) :
    Claim (OfScientific.ofScientific lo true e) ∧ ¬Claim (OfScientific.ofScientific hi true e) := by
  have en : fine.n = 10 := rfl
  have ea : fine.a = 4 := rfl
  have eb : fine.b = 49 := rfl
  have ed : fine.d = 4 := rfl
  obtain ⟨h1, h2, h3⟩ := Fine.bounds checked.1 checked.2.1 checked.2.2.1 hB (a := wa) (b := wb) (μ := mu) wc
    (by rw [ea, ed]; norm_num [wa]) (by rw [eb, ed]; norm_num [wb]) (by norm_num [mu]) (by rw [en]; /-> ⊢ ↑10 ^ 2 ≤ ↑13310000000 ∧ 2 * ↑10 * (↑10 + 1) ^ 2 / (4 * mu) ≤ ↑13310000000 -/ norm_num [mu])
  --> h1 : Apart fine.n (fine.real fine.Z) (fine.real fine.X) fun x => 0
  --> h2 : ↑lo / 10 ^ e ≤ floorAt fine.n wa wb wc mu (fine.real fine.Z) (fine.real fine.X)
  --> h3 : (En fine.n wa wb wc (fine.real fine.Z) (fine.real fine.X) fun x => 0) < ↑hi / 10 ^ e
  have h4 : (lo : ℝ) / 10 ^ e ≤ target := by
    rw [target, decimal, div_le_div_iff₀ (by positivity) (by positivity)]
    --> ⊢ ↑lo * 10 ^ 13 ≤ ↑460649346069940 * 10 ^ e
    exact_mod_cast hT
  rw [decimal, decimal]
  --> ⊢ Claim (↑lo / 10 ^ e) ∧ ¬Claim (↑hi / 10 ^ e)
  exact ⟨axes.claim fun z x y hd ho => (le_min h4 h2).trans (Ion.floor h z x y hd ho), axes.not_claim h1 h3⟩

theorem main : Facts → Claim (46.064934606947947121980109…(999000 characters)) ∧ ¬Claim (46.064934606947947121980109…(999000 characters)) :=
  Ion.enclose _ _ _ (by decide +kernel) (by decide +kernel)
```
